# HeSi¹³⁺: spin contact: bounds proved in Lean

## Problem

I want rigorous lower and upper bounds on the Fermi contact spin density in the lowest state of HeSi¹³⁺ with its nuclei 0.7 bohr apart, among the states with 2 of the 3 spins up. That is the density of spin-up electrons less that of spin-down electrons at the silicon nucleus at (0, 0, -0.087), in bohr⁻³. The Hamiltonian is the nonrelativistic Coulomb one, with fixed point nuclei, whose positions the Lean file below gives in bohr. If the lowest level is degenerate, I want the least value over its real wave functions.

## Result

The exact value is between -2446.96 and 4893.921.

## The claim in Lean 4

```lean
import Mathlib

open MeasureTheory

abbrev Space := EuclideanSpace ℝ (Fin 3)

/-- `N` quantum particles: their masses, their potential energy, and a condition on their wave function. -/
structure Particles (N : ℕ) where
  mass : Fin N → ℝ
  potential : (Fin N → Space) → ℝ
  Allowed : ((Fin N → Space) → ℝ) → Prop

def Particles.IsState {N : ℕ} (S : Particles N) (ψ : (Fin N → Space) → ℝ) : Prop :=
  ContDiff ℝ (⊤ : ℕ∞) ψ ∧ HasCompactSupport ψ ∧ S.Allowed ψ ∧ ∫ x, ψ x ^ 2 = 1

noncomputable def kinetic {N : ℕ} (mass : Fin N → ℝ) (ψ : (Fin N → Space) → ℝ)
    (x : Fin N → Space) : ℝ :=
  ∑ i, ∑ k, fderiv ℝ ψ x (Pi.single i (EuclideanSpace.single k 1)) ^ 2 / (2 * mass i)

noncomputable def Particles.energy {N : ℕ} (S : Particles N) (ψ : (Fin N → Space) → ℝ) : ℝ :=
  ∫ x, (kinetic S.mass ψ x + S.potential x * ψ x ^ 2)

noncomputable def Particles.groundEnergy {N : ℕ} (S : Particles N) : ℝ :=
  sInf (S.energy '' {ψ | S.IsState ψ})

/-- The Pauli principle for electrons, of which the first `up` have spin up and the rest spin down. -/
def Pauli {N : ℕ} (up : ℕ) (ψ : (Fin N → Space) → ℝ) : Prop :=
  ∀ i j : Fin N, i ≠ j → (i.val < up ↔ j.val < up) → ∀ x, ψ (x ∘ Equiv.swap i j) = -ψ x

/-- The Coulomb energy of electrons at `x`, among nuclei given as (charge, position). -/
noncomputable def coulomb {N : ℕ} (nuclei : List (ℝ × Space)) (x : Fin N → Space) : ℝ :=
  ∑ i, ((∑ j ∈ Finset.Iio i, 1 / ‖x i - x j‖) - (nuclei.map fun n => n.1 / ‖x i - n.2‖).sum)

/-- The Coulomb repulsion of the nuclei, with each pair counted once. -/
noncomputable def nuclearRepulsion : List (ℝ × Space) → ℝ
  | [] => 0
  | n :: rest => (rest.map fun m => n.1 * m.1 / ‖n.2 - m.2‖).sum + nuclearRepulsion rest

/-- `N` electrons, `up` of them with spin up, among fixed nuclei. -/
noncomputable def molecule (N up : ℕ) (nuclei : List (ℝ × Space)) : Particles N where
  mass _ := 1
  potential x := coulomb nuclei x + nuclearRepulsion nuclei
  Allowed := Pauli up

/-- The same particles, with a further condition on their wave function. -/
def Particles.restrict {N : ℕ} (S : Particles N) (P : ((Fin N → Space) → ℝ) → Prop) : Particles N :=
  { S with Allowed := fun ψ => S.Allowed ψ ∧ P ψ }

/-- The same particles, with `V` added to their potential energy. -/
def Particles.perturb {N : ℕ} (S : Particles N) (V : (Fin N → Space) → ℝ) : Particles N :=
  { S with potential := fun x => S.potential x + V x }

/-- The energy levels, by the min-max principle. They are counted from 0, with multiplicity. -/
noncomputable def Particles.level {N : ℕ} (S : Particles N) (k : ℕ) : ℝ :=
  sInf {E | ∃ ψ : Fin (k + 1) → (Fin N → Space) → ℝ, ∀ c : Fin (k + 1) → ℝ, ∑ a, c a ^ 2 = 1 →
    S.IsState (∑ a, c a • ψ a) ∧ S.energy (∑ a, c a • ψ a) ≤ E}

noncomputable def mean {N : ℕ} (f ψ : (Fin N → Space) → ℝ) : ℝ :=
  ∫ x, f x * ψ x ^ 2

/-- The value of `A` in the ground state, or its least value if there are several: the lower limit of
`A ψ` as the energy of `ψ` tends to the lowest. -/
noncomputable def Particles.groundValue {N : ℕ} (S : Particles N) (A : ((Fin N → Space) → ℝ) → ℝ) : ℝ :=
  sSup {a | ∃ ε > 0, ∀ ψ, S.IsState ψ → S.energy ψ ≤ S.groundEnergy + ε → a ≤ A ψ}

/-- The ground state's mean of a singular function, given as the limit of `f a` as `a` falls to 0. -/
noncomputable def Particles.singularMean {N : ℕ} (S : Particles N)
    (f : ℝ → (Fin N → Space) → ℝ) : ℝ :=
  Filter.liminf (fun a => S.groundValue (mean (f a))) (nhdsWithin 0 (Set.Ioi 0))

/-- As `a` falls to 0, `spike a ‖y‖` tends to Dirac's delta function in three dimensions. -/
noncomputable def spike (a r : ℝ) : ℝ :=
  3 * a ^ 2 / (4 * Real.pi * Real.sqrt (r ^ 2 + a ^ 2) ^ 5)

/-- The sum of `g` over the electrons with spin up, less its sum over those with spin down. -/
noncomputable def spinSum {N : ℕ} (up : ℕ) (g : Space → ℝ) (x : Fin N → Space) : ℝ :=
  ∑ i : Fin N, if i.val < up then g (x i) else -g (x i)

noncomputable def nuclei : List (ℝ × Space) :=
  [(14, !₂[0, 0, -0.087]), (2, !₂[0, 0, 0.613])]

noncomputable def quantity : ℝ :=
  (molecule 3 2 nuclei).singularMean fun a => spinSum 2 fun y => spike a ‖y - !₂[0, 0, -0.087]‖

def Claim (bound : ℝ) : Prop :=
  bound ≤ quantity
```

No numerical facts are assumed, so `Facts` below is just `True`.

## Proof

Comments that start with `-->` or `/->` are Lean's own output: what is new in the first goal and its hypotheses before the next tactic, apart from very long entries. In them, … is a subterm that hasn't changed since that goal or hypothesis was last shown.

```lean
noncomputable section
open Filter Topology
abbrev Cf (n : ℕ) := Fin n → Space
abbrev Sm {X : Type} [NormedAddCommGroup X] [NormedSpace ℝ X] (f : X → ℝ) := ContDiff ℝ (⊤ : ℕ∞) f
def ee {n} (i : Fin n) (k : Fin 3) : Cf n := Pi.single i (EuclideanSpace.single k 1)
section
variable {X : Type} [NormedAddCommGroup X] [NormedSpace ℝ X] {f : X → ℝ}
def D (f : X → ℝ) (v x : X) := fderiv ℝ f x v
lemma ld (h : Sm f) (v x : X) : HasDerivAt (fun t : ℝ => f (x+t•v)) (D f v x) 0 :=
  (h.differentiable (by simp) x).hasFDerivAt.hasLineDerivAt v
lemma Deq (h : Sm f) {v x : X} {d} (H : HasDerivAt (fun t : ℝ => f (x+t•v)) d 0) : D f v x = d := (ld h v x).unique H
lemma Dc (h : Sm f) (v : X) : Continuous (D f v) := (h.continuous_fderiv (by simp)).clm_apply continuous_const
lemma Dz {x} (h : x ∉ tsupport f) : f x = 0 ∧ ∀ v, D f v x = 0 :=
  ⟨image_eq_zero_of_notMem_tsupport h, by simp [D, fderiv_of_notMem_tsupport ℝ h]⟩
lemma Dmul {g : X → ℝ} (h : Sm f) (k : Sm g) (v x) : D (fun x => f x*g x) v x = D f v x*g x+f x*D g v x :=
  (Deq (h.mul k) ((ld h v x).mul (ld k v x))).trans (by simp)
lemma Dsq (h : Sm f) (v x) : D (fun x => f x^2) v x = 2*f x*D f v x := by
  simp only [sq, Dmul h h]; /-> ⊢ D f v x * f x + f x * D f v x = 2 * f x * D f v x -/ ring
lemma cs (h : HasCompactSupport f) {g : X → ℝ} (H : ∀ x, f x=0 → (∀ v, D f v x=0) → g x=0) : HasCompactSupport g :=
  HasCompactSupport.intro h fun x hx => H x (Dz hx).1 (Dz hx).2
end
lemma ig {n} {f g : Cf n → ℝ} (h : HasCompactSupport f) (c : Continuous g) (H : ∀ x, f x=0 → (∀ v, D f v x=0) → g x=0) : Integrable g :=
  c.integrable_of_hasCompactSupport (cs h H)
def K {n} (f : Cf n → ℝ) (i : Fin n) (x : Cf n) := ∑ k, D f (ee i k) x^2/2
def Rad (c : Space) (f : Cf 3 → ℝ) (i : Fin 3) (x : Cf 3) := ∑ k, (x i k-c k)*D f (ee i k) x
macro "zz" : tactic => `(tactic| (intro x h1 h2; simp [K,Rad,h1,h2]))
lemma Kc {n} {f : Cf n → ℝ} (h : Sm f) (i) : Continuous (K f i) := by
  have := Dc h; unfold K; /-> this : ∀ (v : Cf n), Continuous (D f v)  ⊢ Continuous fun x => ∑ k, D f (ee i k) x ^ 2 / 2 -/ fun_prop
lemma Rc {f} (h : Sm f) (c i) : Continuous (Rad c f i) := by
  have := Dc h; unfold Rad; /-> this : ∀ (v : Cf 3), Continuous (D f v)  ⊢ Continuous fun x => ∑ k, ((x i).ofLp k - c.ofLp k) * D f (ee i k) x -/ fun_prop
lemma Rsq {f} (h : Sm f) (c i x) : Rad c (fun x => f x^2) i x = 2*f x*Rad c f i x := by
  simp only [Rad,Dsq h,Fin.sum_univ_three]; /-> ⊢ ((x i).ofLp 0 - c.ofLp 0) * (2 * f x * D f (ee i 0) x) + ((x i).ofLp 1 - c.ofLp 1) * (2 * f x * D f (ee i 1) x) + ((x i).ofLp 2 - c.ofLp 2) * (2 * f x * D f (ee i 2) x) = 2 * f x * (((x i).ofLp 0 - c.ofLp 0) * D f (ee i 0) x + ((x i).ofLp 1 - c.ofLp 1) * D f (ee i 1) x + ((x i).ofLp 2 - c.ofLp 2) * D f (ee i 2) x) -/ ring
lemma nsq (y c : Space) : ‖y-c‖^2 = ∑ k, (y k-c k)^2 := by simp [EuclideanSpace.norm_sq_eq]
def sp {n} (i : Fin (n+1)) : Cf (n+1) ≃ᵐ Space × Cf n := MeasurableEquiv.piFinSuccAbove (fun _ => Space) i
lemma spm {n} (i : Fin (n+1)) : MeasurePreserving (sp i) volume (volume.prod volume) := volume_preserving_piFinSuccAbove (fun _ => Space) i
def rm {n} (i : Fin (n+1)) (x : Cf (n+1)) : Cf n := fun j => x (i.succAbove j)
lemma ballI (R : ℝ) : IntegrableOn (fun y : Space => 1/‖y‖) (Metric.ball 0 R) := …  -- left out, as it's much like another proof
lemma sing {n} (i : Fin (n+1)) (c : Cf n → Space) (hc : Continuous c) {U : Cf (n+1) → ℝ} (h : Continuous U) (k : HasCompactSupport U) : Integrable fun x => U x/‖x i-c (rm i x)‖ := by
  have cr : Continuous (rm i) := by unfold rm; /-> ⊢ Continuous fun x j => x (i.succAbove j) -/ fun_prop
  obtain ⟨M,hM⟩ := h.bounded_above_of_compact_support k
  --> M : ℝ;  hM : ∀ (x : Cf (n + 1)), ‖U x‖ ≤ M
  obtain ⟨R,hR⟩ := IsCompact.exists_bound_of_continuousOn k (f:=fun x => x i-c (rm i x)) (by fun_prop)
  --> R : ℝ;  hR : ∀ x ∈ tsupport U, ‖x i - c (rm i x)‖ ≤ R
  let F := (Metric.ball (0:Space) (R+1)).indicator fun y => 1/‖y‖
  let G := (rm i '' tsupport U).indicator fun _ => M
  have a : Integrable F := (ballI _).integrable_indicator measurableSet_ball
  have kk := IsCompact.image k cr
  --> kk : IsCompact (rm i '' tsupport U)
  have b : Integrable G := (continuousOn_const.integrableOn_compact kk).integrable_indicator kk.measurableSet
  have m : MeasurePreserving (fun p : Cf n × Space => (p.1,p.2-c p.1)) (volume.prod volume) (volume.prod volume) :=
    (MeasurePreserving.id volume).skew_product (g:=fun z y => y-c z) (by unfold Function.uncurry; fun_prop) (ae_of_all _ fun z => (measurePreserving_sub_right volume (c z)).map_eq)
  have I : Integrable fun x => G (rm i x)*F (x i-c (rm i x)) := (m.comp (Measure.measurePreserving_swap.comp (spm i))).integrable_comp_of_integrable (b.mul_prod a)
  refine I.mono (Measurable.aestronglyMeasurable (by fun_prop)) (ae_of_all _ fun x => ?_)
  --> x : Cf (n + 1)  ⊢ ‖U x / ‖x i - c (rm i x)‖‖ ≤ ‖G (rm i x) * F (x i - c (rm i x))‖
  by_cases hx : x ∈ tsupport U
  --> hx : x ∈ tsupport U
  · simp only [F,G]
    --> ⊢ ‖U x / ‖x i - c (rm i x)‖‖ ≤ ‖(rm i '' tsupport U).indicator (fun x => M) (rm i x) * (Metric.ball 0 (R + 1)).indicator (fun y => 1 / ‖y‖) (x i - c (rm i x))‖
    rw [Set.indicator_of_mem (Set.mem_image_of_mem _ hx),Set.indicator_of_mem (mem_ball_zero_iff.2 (by linarith [hR x hx])),mul_one_div,norm_div,norm_div]
    --> ⊢ ‖U x‖ / ‖‖x i - c (rm i x)‖‖ ≤ ‖M‖ / ‖‖x i - c (rm i x)‖‖
    gcongr; /-> ⊢ ‖U x‖ ≤ ‖M‖ -/ exact (hM x).trans (le_abs_self _)
  --> hx : x ∉ tsupport U
  · rw [(Dz hx).1,zero_div,norm_zero]; /-> ⊢ 0 ≤ ‖G (rm i x) * F (x i - c (rm i x))‖ -/ positivity
lemma sing1 {n} (i : Fin (n+1)) (c : Space) {U : Cf (n+1) → ℝ} (h : Continuous U) (k : HasCompactSupport U) : Integrable fun x => U x/‖x i-c‖ := sing i (fun _ => c) continuous_const h k
def cA : Space := !₂[0,0,-0.087]
def cB : Space := !₂[0,0,0.613]
def vv (y : Space) := 14/‖y-cA‖+2/‖y-cB‖
lemma coul {n} (x : Cf n) : coulomb nuclei x = ∑ i, ((∑ j ∈ Finset.Iio i, 1/‖x i-x j‖)-vv (x i)) := by
  simp [coulomb,nuclei,vv,cA,cB]
lemma coulI {n} {U : Cf (n+1) → ℝ} (h : Continuous U) (k : HasCompactSupport U) : Integrable fun x => coulomb nuclei x*U x := by
  simp only [coul,Finset.sum_mul,sub_mul]
  --> ⊢ Integrable (fun x => ∑ x_1, (∑ i < x_1, 1 / ‖x x_1 - x i‖ * U x - vv (x x_1) * U x)) volume
  refine integrable_finset_sum _ fun i _ => Integrable.sub (integrable_finset_sum _ fun j hj => ?_) ?_
  --> i : Fin (n + 1);  x✝ : i ∈ Finset.univ;  j : Fin (n + 1);  hj : j ∈ Finset.Iio i
  --> ⊢ Integrable (fun x => 1 / ‖x i - x j‖ * U x) volume
  · obtain ⟨l,rfl⟩ := Fin.exists_succAbove_eq (Finset.mem_Iio.1 hj).ne
    --> l : Fin n;  hj : i.succAbove l ∈ Finset.Iio i
    --> ⊢ Integrable (fun x => 1 / ‖x i - x (i.succAbove l)‖ * U x) volume
    exact (sing i (fun z => z l) (by fun_prop) h k).congr (ae_of_all _ fun x => by simp only [rm]; /-> x : Cf (n + 1)  ⊢ U x / ‖x i - x (i.succAbove l)‖ = 1 / ‖x i - x (i.succAbove l)‖ * U x -/ ring)
  --> i : Fin (n + 1);  x✝ : i ∈ Finset.univ  ⊢ Integrable (fun x => vv (x i) * U x) volume
  · exact (((sing1 i cA h k).const_mul 14).add ((sing1 i cB h k).const_mul 2)).congr (ae_of_all _ fun x => by simp only [vv,Pi.add_apply]; /-> x : Cf (n + 1)  ⊢ 14 * (U x / ‖x i - cA‖) + 2 * (U x / ‖x i - cB‖) = (14 / ‖x i - cA‖ + 2 / ‖x i - cB‖) * U x -/ ring)
/-- Integrable, with integral at most `c`. -/
def Le (f : Cf 3 → ℝ) (c : ℝ) := Integrable f ∧ ∫ x, f x  ≤  c
lemma Le.add {f g a b} (h : Le f a) (k : Le g b) : Le (fun x => f x+g x) (a+b) :=
  ⟨h.1.add k.1, by rw [integral_add h.1 k.1]; exact add_le_add h.2 k.2⟩
lemma Le.mul {f a} (h : Le f a) (c : ℝ) (k : 0 ≤ c) : Le (fun x => c*f x) (c*a) :=
  ⟨h.1.const_mul c, by rw [integral_const_mul]; /-> ⊢ c * ∫ (a : Cf 3), f a ≤ c * a -/ exact mul_le_mul_of_nonneg_left h.2 k⟩
lemma Le.of {f : Cf 3 → ℝ} {a} (h : Integrable f) (e : ∫ x, f x=a) (c : ℝ) : Le (fun x => c*f x) (c*a) :=
  ⟨h.const_mul c, by rw [integral_const_mul,e]⟩
lemma Le.sum {f : Fin 3 → Cf 3 → ℝ} (h : ∀ i, Le (f i) 0) : Le (fun x => ∑ i, f i x) 0 := by
  simpa [Fin.sum_univ_three] using ((h 0).add (h 1)).add (h 2)
def ss (a : ℝ) (c y : Space) := √(‖y-c‖^2+a^2)
lemma ssp {a} (h : 0<a) (c y) : 0<ss a c y := by unfold ss; positivity
lemma ss2 (a c y) : ss a c y^2=‖y-c‖^2+a^2 := Real.sq_sqrt (by positivity)
lemma ssr (a c y) : ‖y-c‖ ≤ ss a c y := Real.le_sqrt_of_sq_le (by nlinarith)
lemma ssa (a c y) : a ≤ ss a c y := Real.le_sqrt_of_sq_le (by nlinarith [sq_nonneg ‖y-c‖])
def Pr (f g : ℝ → ℝ) := ∀ s, 0<s → ContDiffAt ℝ (⊤:ℕ∞) f s ∧ HasDerivAt f (g s) s
lemma Pr.sm {f g a} (h : Pr f g) (ha : 0<a) (c) (i : Fin 3) : Sm fun x : Cf 3 => f (ss a c (x i)) := by
  have : Sm fun x : Cf 3 => ss a c (x i) := ContDiff.sqrt ((ContDiff.norm_sq ℝ (by fun_prop)).add contDiff_const) (fun x => by positivity)
  exact contDiff_iff_contDiffAt.2 fun x => ContDiffAt.comp (g:=f) x (h _ (ssp ha c (x i))).1 this.contDiffAt
lemma Pr.d {f g a} (h : Pr f g) (ha : 0<a) (c) (i j k : Fin 3) (x) : D (fun x : Cf 3 => f (ss a c (x i))) (ee j k) x = if i=j then g (ss a c (x i))/ss a c (x i)*(x i k-c k) else 0 := by
  apply Deq (h.sm ha c i)
  --> ⊢ HasDerivAt (fun t => f (ss a c ((x + t • ee j k) i))) (if i = j then … else 0) 0
  split_ifs with e
  --> e : i = j  ⊢ HasDerivAt … (g (ss a c (x i)) / ss a c (x i) * ((x i).ofLp k - c.ofLp k)) 0
  · subst e
    --> ⊢ HasDerivAt (fun t => f (ss a c ((x + t • ee i k) i))) … 0
    have A := (((((hasDerivAt_id' (0:ℝ)).smul_const (EuclideanSpace.single k (1:ℝ))).const_add (x i)).sub_const c).norm_sq.add_const (a^2)).sqrt (by positivity)
    --> A : HasDerivAt (fun y => √(‖x i + y • EuclideanSpace.single k 1 - c‖ ^ 2 + a ^ 2)) (2 * inner ℝ (x i + 0 • EuclideanSpace.single k 1 - c) (1 • EuclideanSpace.single k 1) / (2 * √(‖x i + 0 • EuclideanSpace.single k 1 - c‖ ^ 2 + a ^ 2))) 0
    have B := (h _ (ssp ha c (x i))).2.comp_of_eq 0 A (by simp [ss])
    --> B : HasDerivAt (f ∘ fun y => √(‖x i + y • EuclideanSpace.single k 1 - c‖ ^ 2 + a ^ 2)) (g (ss a c (x i)) * (2 * inner ℝ (x i + 0 • EuclideanSpace.single k 1 - c) (1 • EuclideanSpace.single k 1) / (2 * √(‖x i + 0 • EuclideanSpace.single k 1 - c‖ ^ 2 + a ^ 2)))) 0
    simp only [ee,Pi.add_apply,Pi.smul_apply,Pi.single_eq_same]
    --> ⊢ HasDerivAt (fun t => f (ss a c (x i + t • EuclideanSpace.single k 1))) … 0
    refine B.congr_deriv ?_
    --> ⊢ g (ss a c (x i)) * (2 * inner ℝ (x i + 0 • EuclideanSpace.single k 1 - c) (1 • EuclideanSpace.single k 1) / (2 * √(‖x i + 0 • EuclideanSpace.single k 1 - c‖ ^ 2 + a ^ 2))) = g (ss a c (x i)) / ss a c (x i) * ((x i).ofLp k - c.ofLp k)
    simp [ss,EuclideanSpace.inner_single_right]; /-> ⊢ g √(‖x i - c‖ ^ 2 + a ^ 2) * (2 * ((x i).ofLp k - c.ofLp k) / (2 * √(‖x i - c‖ ^ 2 + a ^ 2))) = g √(‖x i - c‖ ^ 2 + a ^ 2) / √(‖x i - c‖ ^ 2 + a ^ 2) * ((x i).ofLp k - c.ofLp k) -/ ring
  --> e : ¬i = j  ⊢ HasDerivAt (fun t => f (ss a c ((x + t • ee j k) i))) 0 0
  · simpa [ee,e] using hasDerivAt_const (0:ℝ) (f (ss a c (x i)))
lemma Pr.div {f g} (h : Pr f g) : Pr (fun s => f s/s) (fun s => (g s*s-f s)/s^2) := fun s hs =>
  ⟨(h s hs).1.div contDiffAt_id hs.ne', ((h s hs).2.div (hasDerivAt_id' s) hs.ne').congr_deriv (by simp)⟩
lemma ibp0 {U : Cf 3 → ℝ} (h : Sm U) (k : HasCompactSupport U) (v) : Le (D U v) 0 := by
  have I := ig k (Dc h v) (by zz)
  --> I : Integrable (D U v) volume
  have := integral_mul_fderiv_eq_neg_fderiv_mul_of_integrable (μ:=volume) (f:=fun _ => (1:ℝ)) (g:=U) (v:=v) (by simp) (I.const_mul 1) ((ig k h.continuous (by zz)).const_mul 1) (by simp) (fun x _ => h.differentiable (by simp) x)
  --> this : ∫ (x : Cf 3), 1 * (fderiv ℝ U x) v = -∫ (x : Cf 3), (fderiv ℝ (fun x => 1) x) v * U x
  exact ⟨I,by simpa [D] using this.le⟩
lemma Rmul {f g a U} (p : Pr f g) (ha : 0<a) (h : Sm U) (c i x) : Rad c (fun x => f (ss a c (x i))*U x) i x = f (ss a c (x i))*Rad c U i x+g (ss a c (x i))/ss a c (x i)*‖x i-c‖^2*U x := by
  simp only [Rad,Dmul (p.sm ha c i) h,p.d ha,if_true,nsq,Fin.sum_univ_three]; ring
lemma ibp1 {U} (h : Sm U) (k : HasCompactSupport U) (c i) : Le (fun x => 3*U x+Rad c U i x) 0 := by
  have s (l) : Sm fun x : Cf 3 => x i l-c l := by unfold Sm; /-> ⊢ ContDiff ℝ ↑⊤ fun x => (x i).ofLp l - c.ofLp l -/ fun_prop
  have d (l x) : D (fun x : Cf 3 => x i l-c l) (ee i l) x=1 := Deq (s l) (by simpa [ee] using (hasDerivAt_id' (0:ℝ)).const_add (x i l))
  convert Le.sum fun l => ibp0 ((s l).mul h) (cs k (by zz)) (ee i l) using 2
  --> x✝ : Cf 3
  --> ⊢ 3 * U x✝ + Rad c U i x✝ = ∑ i_1, D (fun x => ((x i).ofLp i_1 - c.ofLp i_1) * U x) (ee i i_1) x✝
  simp only [Dmul (s _) h,d,Rad,Fin.sum_univ_three]; /-> ⊢ 3 * U x✝ + (((x✝ i).ofLp 0 - c.ofLp 0) * D U (ee i 0) x✝ + ((x✝ i).ofLp 1 - c.ofLp 1) * D U (ee i 1) x✝ + ((x✝ i).ofLp 2 - c.ofLp 2) * D U (ee i 2) x✝) = 1 * U x✝ + ((x✝ i).ofLp 0 - c.ofLp 0) * D U (ee i 0) x✝ + (1 * U x✝ + ((x✝ i).ofLp 1 - c.ofLp 1) * D U (ee i 1) x✝) + (1 * U x✝ + ((x✝ i).ofLp 2 - c.ofLp 2) * D U (ee i 2) x✝) -/ ring
lemma aen (i : Fin 3) (c : Space) : ∀ᵐ x : Cf 3, 0<‖x i-c‖ := by
  filter_upwards [Measure.ae_eval_ne (fun _ : Fin 3 => (volume : Measure Space)) i c] with x h
  --> x : Cf 3;  h : x i ≠ c
  exact norm_pos_iff.2 (sub_ne_zero.2 h)
lemma ibp2 {U} (h : Sm U) (k : HasCompactSupport U) (p : ∀ x, 0 ≤ U x) (c i) : Le (fun x => (2*U x+Rad c U i x)/‖x i-c‖) 0 := by
  have C : Continuous fun x => 2*U x+Rad c U i x := (continuous_const.mul h.continuous).add (Rc h c i)
  have I := sing1 i c C (cs k (by zz))
  --> I : Integrable (fun x => (2 * U x + Rad c U i x) / ‖x i - c‖) volume
  have J {a} (ha : 0<a) : Integrable fun x => (2*U x+Rad c U i x)/ss a c (x i) := ig k (C.div (by unfold ss; fun_prop) fun x => (ssp ha _ _).ne') (by zz)
  refine ⟨I, le_of_tendsto (x:=𝓝[>] (0:ℝ)) (tendsto_integral_filter_of_dominated_convergence (F:=fun a x => (2*U x+Rad c U i x)/ss a c (x i)) _ ?_ ?_ I.norm ?_) ?_⟩
  --> ⊢ ∀ᶠ (n : ℝ) in 𝓝[>] 0, AEStronglyMeasurable (fun x => (2 * U x + Rad c U i x) / ss n c (x i)) volume
  · filter_upwards [self_mem_nhdsWithin] with a ha using (J ha).1
  --> ⊢ ∀ᶠ (n : ℝ) in 𝓝[>] 0, ∀ᵐ (a : Cf 3), ‖(2 * U a + Rad c U i a) / ss n c (a i)‖ ≤ ‖(2 * U a + Rad c U i a) / ‖a i - c‖‖
  · refine .of_forall fun a => ?_
    --> a : ℝ
    --> ⊢ ∀ᵐ (a_1 : Cf 3), ‖(2 * U a_1 + Rad c U i a_1) / ss a c (a_1 i)‖ ≤ ‖(2 * U a_1 + Rad c U i a_1) / ‖a_1 i - c‖‖
    filter_upwards [aen i c] with x hx
    --> x : Cf 3;  hx : 0 < ‖x i - c‖
    --> ⊢ ‖(2 * U x + Rad c U i x) / ss a c (x i)‖ ≤ ‖(2 * U x + Rad c U i x) / ‖x i - c‖‖
    rw [norm_div,norm_div,norm_norm]; gcongr; /-> ⊢ ‖x i - c‖ ≤ ‖ss a c (x i)‖ -/ exact (ssr a _ _).trans (le_abs_self _)
  --> ⊢ ∀ᵐ (a : Cf 3), Tendsto (fun n => (2 * U a + Rad c U i a) / ss n c (a i)) (𝓝[>] 0) (𝓝 ((2 * U a + Rad c U i a) / ‖a i - c‖))
  · filter_upwards [aen i c] with x hx
    --> x : Cf 3;  hx : 0 < ‖x i - c‖
    --> ⊢ Tendsto (fun n => (2 * U x + Rad c U i x) / ss n c (x i)) (𝓝[>] 0) (𝓝 ((2 * U x + Rad c U i x) / ‖x i - c‖))
    exact tendsto_const_nhds.div ((Continuous.tendsto' (by unfold ss; fun_prop) 0 _ (by simp [ss])).mono_left nhdsWithin_le_nhds) hx.ne'
  --> ⊢ ∀ᶠ (c_1 : ℝ) in 𝓝[>] 0, ∫ (a : Cf 3), (2 * U a + Rad c U i a) / ss c_1 c (a i) ≤ 0
  · filter_upwards [self_mem_nhdsWithin] with a (ha : 0<a)
    --> a : ℝ;  ha : 0 < a  ⊢ ∫ (a_1 : Cf 3), (2 * U a_1 + Rad c U i a_1) / ss a c (a_1 i) ≤ 0
    have P := Pr.div (f:=fun _ => 1) (g:=fun _ => 0) fun s _ => ⟨contDiffAt_const,hasDerivAt_const _ _⟩
    --> P : Pr (fun s => 1 / s) fun s => (0 * s - 1) / s ^ 2
    have L := ibp1 ((P.sm ha c i).mul h) (cs k (by zz)) c i
    --> L : Le (fun x => 3 * (1 / ss a c (x i) * U x) + Rad c (fun x => 1 / ss a c (x i) * U x) i x) 0
    refine (integral_mono (J ha) L.1 fun x => ?_).trans L.2
    --> x : Cf 3
    --> ⊢ (2 * U x + Rad c U i x) / ss a c (x i) ≤ 3 * (1 / ss a c (x i) * U x) + Rad c (fun x => 1 / ss a c (x i) * U x) i x
    simp only [Rmul P ha h]
    --> ⊢ … ≤ 3 * (1 / ss a c (x i) * U x) + (1 / ss a c (x i) * Rad c U i x + (0 * ss a c (x i) - 1) / ss a c (x i) ^ 2 / ss a c (x i) * ‖x i - c‖ ^ 2 * U x)
    have s := ssp ha c (x i)
    --> s : 0 < ss a c (x i)
    have : 0 ≤ U x*a^2/ss a c (x i)^3 := by have := p x; /-> this : 0 ≤ U x -/ positivity
    rw [eq_sub_of_add_eq (ss2 a c (x i)).symm,← sub_nonneg]
    --> ⊢ 0 ≤ 3 * (1 / ss a c (x i) * U x) + (1 / ss a c (x i) * Rad c U i x + … * (ss a c (x i) ^ 2 - a ^ 2) * U x) - (2 * U x + Rad c U i x) / ss a c (x i)
    refine this.trans_eq ?_; field_simp; /-> ⊢ U x * a ^ 2 = U x * ss a c (x i) ^ 2 * 3 + (ss a c (x i) ^ 2 * Rad c U i x + U x * (ss a c (x i) * 0 - 1) * (ss a c (x i) ^ 2 - a ^ 2)) - ss a c (x i) ^ 2 * (U x * 2 + Rad c U i x) -/ ring
lemma csq (f c i x) (b : ℝ) (h : 0<‖x i-c‖) : 0 ≤ K f i x+2*b*f x*Rad c f i x/‖x i-c‖+2*b^2*f x^2 := by
  have this (t : ℝ) : 0 ≤ K f i x+t*Rad c f i x+t^2*‖x i-c‖^2/2 := by
    refine (show 0 ≤ ∑ k, (D f (ee i k) x+t*(x i k-c k))^2/2 by positivity).trans_eq ?_
    --> ⊢ ∑ k, (D f (ee i k) x + t * ((x i).ofLp k - c.ofLp k)) ^ 2 / 2 = …
    simp only [K,Rad,nsq,Fin.sum_univ_three]; ring
  refine (this (2*b*f x/‖x i-c‖)).trans_eq ?_
  --> ⊢ K f i x + 2 * b * f x / ‖x i - c‖ * Rad c f i x + (2 * b * f x / ‖x i - c‖) ^ 2 * ‖x i - c‖ ^ 2 / 2 = …
  field_simp
abbrev S := molecule 3 2 nuclei
def den {n} (e : ℝ) (f : Cf n → ℝ) (x : Cf n) := ∑ i, K f i x+(coulomb nuclei x+e)*f x^2
lemma sqI {n} {f : Cf n → ℝ} (h : Sm f) (k : HasCompactSupport f) : Integrable fun x => f x^2 := ig k (h.continuous.pow 2) (by zz)
lemma denI {n} {f : Cf (n+1) → ℝ} (h : Sm f) (k : HasCompactSupport f) (e) : Integrable (den e f) := by
  unfold den; simp only [add_mul]
  --> ⊢ Integrable (fun x => ∑ i, K f i x + (coulomb nuclei x * f x ^ 2 + e * f x ^ 2)) volume
  exact (integrable_finset_sum _ fun i _ => ig k (Kc h i) (by zz)).add ((coulI (U:=fun x => f x^2) (h.continuous.pow 2) (cs k (by zz))).add ((sqI h k).const_mul e))
lemma denI3 {f : Cf 3 → ℝ} (h : Sm f) (k : HasCompactSupport f) (e) : Integrable (den e f) := denI h k e
lemma en (f) : S.energy f = ∫ x, den (nuclearRepulsion nuclei) f x := by
  simp [Particles.energy,molecule,kinetic,den,K,D,ee]
lemma bdd : BddBelow (S.energy '' {f | S.IsState f}) := …  -- left out, as it's proved elsewhere
def e0 := nuclearRepulsion nuclei-S.groundEnergy
lemma en0 {f} (h : S.IsState f) : ∫ x, den e0 f x=S.energy f-S.groundEnergy := by
  have this (x) : den e0 f x=den (nuclearRepulsion nuclei) f x-S.groundEnergy*f x^2 := by unfold den e0; /-> ⊢ ∑ i, K f i x + (coulomb nuclei x + (nuclearRepulsion nuclei - S.groundEnergy)) * f x ^ 2 = ∑ i, K f i x + (coulomb nuclei x + nuclearRepulsion nuclei) * f x ^ 2 - S.groundEnergy * f x ^ 2 -/ ring
  simp only [this]
  --> ⊢ ∫ (x : Cf 3), den (nuclearRepulsion nuclei) f x - S.groundEnergy * f x ^ 2 = S.energy f - S.groundEnergy
  rw [integral_sub (denI h.1 h.2.1 _) ((sqI h.1 h.2.1).const_mul _),integral_const_mul,h.2.2.2,en,mul_one]
lemma nrm {f : Cf 3 → ℝ} (h : Sm f) (k : HasCompactSupport f) (p : Pauli 2 f) {x} (z : f x≠0) : ∃ c>0, S.IsState fun x => c*f x := by
  have : 0<∫ x, f x^2 := integral_pos_of_integrable_nonneg_nonzero (x:=x) (h.continuous.pow 2) (sqI h k) (fun x => sq_nonneg _) (by simpa)
  refine ⟨(√(∫ x, f x^2))⁻¹,by positivity,contDiff_const.mul h,cs k (by zz),fun i j a b x => by simp [p i j a b x],?_⟩
  --> ⊢ ∫ (x : Fin 3 → Space), (fun x => (√(∫ (x : Cf 3), f x ^ 2))⁻¹ * f x) x ^ 2 = 1
  simp only [mul_pow,integral_const_mul,inv_pow,Real.sq_sqrt this.le,inv_mul_cancel₀ this.ne']
lemma pos {f : Cf 3 → ℝ} (h : Sm f) (k : HasCompactSupport f) (p : Pauli 2 f) : 0 ≤ ∫ x, den e0 f x := by
  by_cases z : f=fun _ => 0
  --> z : f = fun x => 0
  · simp [z,den,K,D]
  --> z : ¬f = fun x => 0
  obtain ⟨x,z⟩ := Function.ne_iff.1 z
  --> x : Cf 3;  z : f x ≠ 0
  obtain ⟨c,hc,s⟩ := nrm h k p z
  --> c : ℝ;  hc : c > 0;  s : S.IsState fun x => c * f x
  have A : 0 ≤ ∫ x, den e0 (fun x => c*f x) x := by rw [en0 s]; /-> ⊢ 0 ≤ (S.energy fun x => c * f x) - S.groundEnergy -/ exact sub_nonneg.2 (csInf_le bdd ⟨_,s,rfl⟩)
  have this (x) : den e0 (fun x => c*f x) x=c^2*den e0 f x := by
    simp only [den,K,Dmul contDiff_const h]; simp [D,Fin.sum_univ_three]; ring
  simp only [this,integral_const_mul] at A
  --> A : 0 ≤ c ^ 2 * ∫ (a : Cf 3), den e0 f a
  exact nonneg_of_mul_nonneg_right A (by positivity)
def sw (x : Cf 3) : Cf 3 := fun i => x (Equiv.swap 0 1 i)
@[simp] lemma sw0 (x) : sw x 0=x 1 := rfl
@[simp] lemma sw1 (x) : sw x 1=x 0 := rfl
@[simp] lemma sw2 (x) : sw x 2=x 2 := rfl
@[simp] lemma sww (x) : sw (sw x)=x := by funext i; /-> i : Fin 3  ⊢ sw (sw x) i = x i -/ simp [sw]
lemma sws : ContDiff ℝ (⊤:ℕ∞) sw := by unfold sw; /-> ⊢ ContDiff ℝ ↑⊤ fun x i => x ((Equiv.swap 0 1) i) -/ fun_prop
def swh : Cf 3 ≃ₜ Cf 3 := ⟨⟨sw,sw,sww,sww⟩,sws.continuous,sws.continuous⟩
lemma pau {f : Cf 3 → ℝ} : Pauli 2 f ↔ ∀ x, f (sw x)= -f x := by
  refine ⟨fun h => h 0 1 (by decide) (by decide),fun h i j a b x => ?_⟩
  --> h : ∀ (x : Cf 3), f (sw x) = -f x;  i j : Fin 3;  a : i ≠ j;  b : ↑i < 2 ↔ ↑j < 2;  x : Fin 3 → Space
  --> ⊢ f (x ∘ ⇑(Equiv.swap i j)) = -f x
  have : Equiv.swap i j=Equiv.swap 0 1 := by revert i j; /-> ⊢ ∀ (i j : Fin 3), i ≠ j → (↑i < 2 ↔ ↑j < 2) → Equiv.swap i j = Equiv.swap 0 1 -/ decide
  rw [this]; /-> ⊢ f (x ∘ ⇑(Equiv.swap 0 1)) = -f x -/ exact h x
lemma anti {f : Cf 3 → ℝ} (h : Sm f) (k : HasCompactSupport f) : Sm (fun x => f x-f (sw x)) ∧ HasCompactSupport (fun x => f x-f (sw x)) ∧ Pauli 2 (fun x => f x-f (sw x)) :=
  ⟨h.sub (h.comp sws),k.sub (k.comp_homeomorph swh),pau.2 (by simp)⟩
lemma exs : ∃ f, S.IsState f := by
  obtain ⟨y,hy⟩ := exists_ne (0:Space)
  let x : Cf 3 := ![y,0,0]
  have : x≠sw x := fun h => hy (congrFun h 0)
  obtain ⟨f,a,k,h,-,o⟩ := exists_contDiff_tsupport_subset (n:=⊤) (compl_singleton_mem_nhds this)
  obtain ⟨A,B,C⟩ := anti h k
  obtain ⟨c,-,s⟩ := nrm A B C (x:=x) (by simp [o,(Dz (f:=f) (x:=sw x) fun h => a h rfl).1])
  exact ⟨_,s⟩
lemma csplit (i : Fin 3) (x : Cf 3) : coulomb nuclei x=coulomb nuclei (rm i x)-vv (x i)+∑ j, 1/‖x i-rm i x j‖ := by
  simp only [coul,← Finset.filter_gt_eq_Iio,Finset.sum_filter,Fin.sum_univ_three,Fin.sum_univ_two]
  fin_cases i <;> simp [rm,Fin.succAbove,norm_sub_rev (x 0),norm_sub_rev (x 1) (x 2)] <;> ring
lemma pos2 {f : Cf 3 → ℝ} (h : Sm f) (k : HasCompactSupport f) (p : ∀ x, x ∉ tsupport f ∨ sw x ∉ tsupport f) : 0 ≤ ∫ x, den e0 f x := by
  obtain ⟨A,B,C⟩ := anti h k
  --> A : Sm fun x => f x - f (sw x);  B : HasCompactSupport fun x => f x - f (sw x)
  --> C : Pauli 2 fun x => f x - f (sw x)
  have P := pos A B C
  --> P : 0 ≤ ∫ (x : Cf 3), den e0 (fun x => f x - f (sw x)) x
  have d (v x) : D (fun x => f x-f (sw x)) v x=D f v x-D f (sw v) (sw x) := Deq A ((ld h v x).sub (ld h (sw v) (sw x)))
  have e (i k) : sw (ee i k)=ee (![1,0,2] i) k := by
    funext j; /-> j : Fin 3  ⊢ sw (ee i k) j = ee (![1, 0, 2] i) k j -/ fin_cases i <;> fin_cases j <;> simp [ee]
  have c (x) : coulomb nuclei (sw x)=coulomb nuclei x := by
    simp only [coul,← Finset.filter_gt_eq_Iio,Finset.sum_filter,Fin.sum_univ_three]
    simp [norm_sub_rev (x 0)]; /-> ⊢ -vv (x 1) + (‖x 1 - x 0‖⁻¹ - vv (x 0)) + (‖x 2 - x 1‖⁻¹ + ‖x 2 - x 0‖⁻¹ - vv (x 2)) = -vv (x 0) + (‖x 1 - x 0‖⁻¹ - vv (x 1)) + (‖x 2 - x 0‖⁻¹ + ‖x 2 - x 1‖⁻¹ - vv (x 2)) -/ ring
  have this (x) : den e0 (fun x => f x-f (sw x)) x=den e0 f x+den e0 f (sw x) := by
    rcases p x with z|z <;> simp [den,K,d,e,c,(Dz z).1,(Dz z).2,Fin.sum_univ_three] <;> ring
  have m : MeasurePreserving sw := volume_preserving_arrowCongr' (Equiv.swap (0:Fin 3) 1) (MeasurableEquiv.refl Space) (.id _)
  have I : Integrable fun x => den e0 f (sw x) := m.integrable_comp_of_integrable (denI3 h k e0)
  simp only [this] at P
  --> P : 0 ≤ ∫ (x : Cf 3), den e0 f x + den e0 f (sw x)
  rw [integral_add (denI3 h k _) I,m.integral_comp swh.measurableEmbedding] at P
  --> P : 0 ≤ (∫ (a : Cf 3), den e0 f a) + ∫ (y : Cf 3), den e0 f y ∂volume
  linarith
def K1 (f : Space → ℝ) (y : Space) := ∑ k, D f (EuclideanSpace.single k 1) y^2/2
lemma far (R ε : ℝ) (he : 0<ε) : ∃ f : Space → ℝ, Sm f ∧ HasCompactSupport f ∧ (∀ y, f y≠0 → R ≤ ‖y‖) ∧ 0<∫ y, f y^2 ∧ ∫ y, K1 f y ≤ ε*∫ y, f y^2 := by
  obtain ⟨y,hy⟩ := NormedSpace.exists_lt_norm ℝ Space 1
  --> y : Space;  hy : 1 < ‖y‖
  obtain ⟨f,a,k,h,-,o⟩ := exists_contDiff_tsupport_subset (n:=⊤) ((isOpen_lt continuous_const continuous_norm).mem_nhds hy)
  --> f : Space → ℝ;  a : tsupport f ⊆ {b | 1 < ‖b‖};  k : HasCompactSupport f;  h : ContDiff ℝ (↑⊤) f
  --> o : f y = 1
  have p : 0<∫ x, f x^2 := Continuous.integral_pos_of_hasCompactSupport_nonneg_nonzero (x:=y) (h.continuous.pow 2) (cs k (by zz)) (fun x => sq_nonneg _) (by simp [o])
  have u : ∀ᶠ t : ℝ in 𝓝 0, t*R<1 := ContinuousAt.eventually_lt (by fun_prop) (by fun_prop) (by simp)
  have v : ∀ᶠ t : ℝ in 𝓝 0, t^2*(∫ y, K1 f y)<ε*∫ y, f y^2 := ContinuousAt.eventually_lt (by fun_prop) (by fun_prop) (by simpa using mul_pos he p)
  obtain ⟨t,ht,u,v⟩ := (u.and v).exists_gt
  --> t : ℝ;  ht : 0 < t;  u : t * R < 1;  v : t ^ 2 * ∫ (y : Space), K1 f y < ε * ∫ (y : Space), f y ^ 2
  have s : Sm fun y => f (t•y) := h.comp (by fun_prop)
  have d (y) : K1 (fun y => f (t•y)) y=t^2*K1 f (t•y) := by
    simp [K1,D,fderiv_comp_smul,Fin.sum_univ_three]; /-> ⊢ (t * (fderiv ℝ f (t • y)) (EuclideanSpace.single 0 1)) ^ 2 / 2 + (t * (fderiv ℝ f (t • y)) (EuclideanSpace.single 1 1)) ^ 2 / 2 + (t * (fderiv ℝ f (t • y)) (EuclideanSpace.single 2 1)) ^ 2 / 2 = t ^ 2 * ((fderiv ℝ f (t • y)) (EuclideanSpace.single 0 1) ^ 2 / 2 + (fderiv ℝ f (t • y)) (EuclideanSpace.single 1 1) ^ 2 / 2 + (fderiv ℝ f (t • y)) (EuclideanSpace.single 2 1) ^ 2 / 2) -/ ring
  have I (g : Space → ℝ) : ∫ y, g (t•y)=(t^3)⁻¹*∫ y, g y := by
    simp [Measure.integral_comp_smul,abs_of_pos ht]
  refine ⟨_,s,k.comp_smul ht.ne',fun y hy => ?_,?_,?_⟩
  --> hy✝ : 1 < ‖y✝‖;  o : f y✝ = 1;  hy : f (t • y) ≠ 0  ⊢ R ≤ ‖y‖
  · have : 1<‖t•y‖ := a (subset_tsupport _ hy)
    rw [norm_smul,Real.norm_of_nonneg ht.le] at this; /-> this : 1 < t * ‖y‖ -/ nlinarith
  --> ⊢ 0 < ∫ (y : Space), f (t • y) ^ 2
  · rw [I (f · ^2)]; /-> ⊢ 0 < (t ^ 3)⁻¹ * ∫ (y : Space), f y ^ 2 -/ positivity
  --> ⊢ ∫ (y : Space), K1 (fun y => f (t • y)) y ≤ ε * ∫ (y : Space), f (t • y) ^ 2
  · simp only [d,integral_const_mul]; rw [I (f · ^2),I]
    --> ⊢ t ^ 2 * ((t ^ 3)⁻¹ * ∫ (y : Space), K1 f y) ≤ ε * ((t ^ 3)⁻¹ * ∫ (y : Space), f y ^ 2)
    linear_combination (t^3)⁻¹*v.le
lemma rm0 (i k : Fin 3) (x : Cf 3) (t : ℝ) : rm i (x+t•ee i k)=rm i x := by funext j; /-> j : Fin 2  ⊢ rm i (x + t • ee i k) j = rm i x j -/ simp [rm,ee]
lemma rm1 (i k : Fin 3) (j) (x : Cf 3) (t : ℝ) : rm i (x+t•ee (i.succAbove j) k)=rm i x+t•ee j k := by funext l; /-> l : Fin 2  ⊢ rm i (x + t • ee (i.succAbove j) k) l = (rm i x + t • ee j k) l -/ simp [rm,ee,Pi.single_apply]
lemma hvz (i : Fin 3) {f : Cf 2 → ℝ} (h : Sm f) (k : HasCompactSupport f) (p : i=2 → ∀ x, f (rm i (sw x))= -f (rm i x)) : 0 ≤ ∫ x, den e0 f x := by
  suffices H : ∀ ε>0, 0 ≤ (∫ x, den e0 f x)+3*ε*∫ x, f x^2 by
    --> H : ∀ ε > 0, 0 ≤ (∫ (x : Cf 2), den e0 f x) + 3 * ε * ∫ (x : Cf 2), f x ^ 2
    exact ge_of_tendsto (x:=𝓝[>] (0:ℝ)) ((Continuous.tendsto' (by fun_prop) 0 _ (by simp)).mono_left nhdsWithin_le_nhds) (eventually_nhdsWithin_of_forall H)
  intro ε he
  --> ε : ℝ;  he : ε > 0
  have he' : 0<1/ε := by positivity
  obtain ⟨R,hR⟩ := k.isCompact.isBounded.exists_norm_le
  --> R : ℝ;  hR : ∀ x ∈ tsupport f, ‖x‖ ≤ R
  obtain ⟨u,us,uk,uf,up,ue⟩ := far (R+1/ε) ε he
  --> u : Space → ℝ;  us : Sm u;  uk : HasCompactSupport u;  uf : ∀ (y : Space), u y ≠ 0 → R + 1 / ε ≤ ‖y‖
  --> up : 0 < ∫ (y : Space), u y ^ 2;  ue : ∫ (y : Space), K1 u y ≤ ε * ∫ (y : Space), u y ^ 2
  let F := fun x : Cf 3 => u (x i)*f (rm i x)
  have s : Sm F := (us.comp (by fun_prop)).mul (h.comp (by unfold rm; /-> ⊢ ContDiff ℝ ↑⊤ fun x j => x (i.succAbove j) -/ fun_prop))
  have c : HasCompactSupport F := by
    refine HasCompactSupport.of_support_subset_isCompact ((uk.isCompact.prod k.isCompact).image (f:=fun p => (i.insertNth p.1 p.2 : Cf 3)) (by fun_prop)) fun x hx => ?_
    --> x : Cf 3;  hx : x ∈ Function.support F
    --> ⊢ x ∈ (fun p => i.insertNth p.1 p.2) '' tsupport u ×ˢ tsupport f
    exact ⟨(x i,rm i x),⟨subset_tsupport _ (left_ne_zero_of_mul hx),subset_tsupport _ (right_ne_zero_of_mul hx)⟩,Fin.insertNth_self_removeNth i x⟩
  have sep (j) : tsupport F ⊆ {x | ‖x (i.succAbove j)‖+1/ε ≤ ‖x i‖} := by
    refine closure_minimal (fun x hx => ?_) (isClosed_le (by fun_prop) (by fun_prop))
    --> x : Cf 3;  hx : x ∈ Function.support F  ⊢ x ∈ {x | ‖x (i.succAbove j)‖ + 1 / ε ≤ ‖x i‖}
    have a := uf _ (left_ne_zero_of_mul hx)
    --> a : R + 1 / ε ≤ ‖x i‖
    have b : ‖x (i.succAbove j)‖ ≤ R := (norm_le_pi_norm (rm i x) j).trans (hR _ (subset_tsupport _ (right_ne_zero_of_mul hx)))
    show _+_ ≤ ‖x i‖; /-> ⊢ ‖x (i.succAbove j)‖ + 1 / ε ≤ ‖x i‖ -/ linarith
  have P : 0 ≤ ∫ x, den e0 F x := by
    by_cases e : i=2
    --> e : i = 2
    · refine pos s c (pau.2 fun x => ?_)
      --> x : Cf 3  ⊢ F (sw x) = -F x
      simp only [F,p e]; /-> ⊢ u (sw x i) * -f (rm i x) = -(u (x i) * f (rm i x)) -/ simp [e]
    --> e : ¬i = 2
    · refine pos2 s c fun x => ?_
      --> x : Cf 3  ⊢ x ∉ tsupport F ∨ sw x ∉ tsupport F
      by_contra! z
      --> z : x ∈ tsupport F ∧ sw x ∈ tsupport F  ⊢ False
      have a := sep 0 z.1; have b := sep 0 z.2
      --> a : x ∈ {x | ‖x (i.succAbove 0)‖ + 1 / ε ≤ ‖x i‖}
      --> b : sw x ∈ {x | ‖x (i.succAbove 0)‖ + 1 / ε ≤ ‖x i‖}
      obtain rfl|rfl : i=0 ∨ i=1 := by omega
      all_goals simp [-one_div] at a b; linarith
  have d0 (k x) : D F (ee i k) x=D u (EuclideanSpace.single k 1) (x i)*f (rm i x) := Deq s (by
    --> k : Fin 3;  x : Cf 3
    --> ⊢ HasDerivAt (fun t => F (x + t • ee i k)) (D u (EuclideanSpace.single k 1) (x i) * f (rm i x)) 0
    simp only [F,rm0]; /-> ⊢ HasDerivAt (fun t => u ((x + t • ee i k) i) * f (rm i x)) … 0 -/ simpa [ee] using (ld us (EuclideanSpace.single k 1) (x i)).mul_const (f (rm i x)))
  have d1 (j k x) : D F (ee (i.succAbove j) k) x=u (x i)*D f (ee j k) (rm i x) := Deq s (by
    --> j : Fin 2;  k : Fin 3;  x : Cf 3
    --> ⊢ HasDerivAt (fun t => F (x + t • ee (i.succAbove j) k)) (u (x i) * D f (ee j k) (rm i x)) 0
    simp only [F,rm1]; /-> ⊢ HasDerivAt (fun t => u ((x + t • ee (i.succAbove j) k) i) * f (rm i x + t • ee j k)) (u (x i) * D f (ee j k) (rm i x)) 0 -/ simpa [ee] using (ld h (ee j k) (rm i x)).const_mul (u (x i)))
  have L {a : Space → ℝ} {b : Cf 2 → ℝ} (A : Integrable a) (B : Integrable b) : Le (fun x => a (x i)*b (rm i x)) ((∫ y, a y)*∫ y, b y) :=
    ⟨by have := (spm i).integrable_comp_of_integrable (A.mul_prod B); exact this,(((spm i).integral_comp' (fun p => a p.1*b p.2)).trans (integral_prod_mul a b)).le⟩
  have I : Integrable fun y => u y^2 := Continuous.integrable_of_hasCompactSupport (us.continuous.pow 2) (cs uk (by zz))
  have J : Integrable (K1 u) := Continuous.integrable_of_hasCompactSupport (by have := Dc us; unfold K1; fun_prop) (cs uk (by unfold K1; /-> ⊢ ∀ (x : Space), u x = 0 → (∀ (v : Space), D u v x = 0) → ∑ k, D u (EuclideanSpace.single k 1) x ^ 2 / 2 = 0 -/ zz))
  have M := ((L J (sqI h k)).add (L (b:=den (n:=2) e0 f) I (denI h k e0))).add ((L I (sqI h k)).mul (2*ε) (by positivity))
  --> M : Le (fun x => K1 u (x i) * f (rm i x) ^ 2 + u (x i) ^ 2 * den e0 f (rm i x) + 2 * ε * (u (x i) ^ 2 * f (rm i x) ^ 2)) ((((∫ (y : Space), K1 u y) * ∫ (y : Cf 2), f y ^ 2) + (∫ (y : Space), u y ^ 2) * ∫ (y : Cf 2), den e0 f y) + 2 * ε * ((∫ (y : Space), u y ^ 2) * ∫ (y : Cf 2), f y ^ 2))
  have Q := P.trans ((integral_mono (denI3 s c _) M.1 fun x => ?_).trans M.2)
  --> Q : 0 ≤ (((∫ (y : Space), K1 u y) * ∫ (y : Cf 2), f y ^ 2) + (∫ (y : Space), u y ^ 2) * ∫ (y : Cf 2), den e0 f y) + 2 * ε * ((∫ (y : Space), u y ^ 2) * ∫ (y : Cf 2), f y ^ 2)
  · refine nonneg_of_mul_nonneg_right ?_ up
    --> ⊢ 0 ≤ (∫ (y : Space), u y ^ 2) * ((∫ (x : Cf 2), den e0 f x) + 3 * ε * ∫ (x : Cf 2), f x ^ 2)
    linear_combination Q+(∫ x, f x^2)*ue
  --> x : Cf 3
  --> ⊢ den e0 F x ≤ K1 u (x i) * f (rm i x) ^ 2 + u (x i) ^ 2 * den e0 f (rm i x) + 2 * ε * (u (x i) ^ 2 * f (rm i x) ^ 2)
  have w (j) : 1/‖x i-rm i x j‖*F x^2 ≤ ε*F x^2 := by
    by_cases z : F x=0
    --> z : F x = 0
    · simp [z]
    --> z : ¬F x = 0
    have a : _+_ ≤ ‖x i‖ := sep j (subset_tsupport _ z)
    --> a : ‖x (i.succAbove j)‖ + 1 / ε ≤ ‖x i‖
    have b : 1/ε ≤ ‖x i-rm i x j‖ := by unfold rm; /-> ⊢ 1 / ε ≤ ‖x i - x (i.succAbove j)‖ -/ linarith [norm_sub_norm_le (x i) (x (i.succAbove j))]
    gcongr; /-> ⊢ 1 / ‖x i - rm i x j‖ ≤ ε -/ exact (one_div_le he (he'.trans_le b)).1 b
  simp only [den]; rw [Fin.sum_univ_succAbove _ i,csplit i]
  --> ⊢ K F i x + ∑ i_1, K F (i.succAbove i_1) x + (coulomb nuclei (rm i x) - vv (x i) + ∑ j, 1 / ‖x i - rm i x j‖ + e0) * F x ^ 2 ≤ K1 u (x i) * f (rm i x) ^ 2 + u (x i) ^ 2 * (∑ i_1, K f i_1 (rm i x) + (coulomb nuclei (rm i x) + e0) * f (rm i x) ^ 2) + …
  simp only [K,K1,d0,d1,Fin.sum_univ_two,Fin.sum_univ_three]
  simp only [F] at w ⊢
  --> w : ∀ (j : Fin 2), 1 / ‖x i - rm i x j‖ * (u (x i) * f (rm i x)) ^ 2 ≤ ε * (u (x i) * f (rm i x)) ^ 2
  --> ⊢ (long)
  have vp : 0 ≤ vv (x i) := by unfold vv; /-> ⊢ 0 ≤ 14 / ‖x i - cA‖ + 2 / ‖x i - cB‖ -/ positivity
  linear_combination w 0+w 1+(f (rm i x)*u (x i))^2*vp
def rest (f : Cf 3 → ℝ) (i : Fin 3) (x : Cf 3) := den e0 f x-K f i x+(vv (x i)-∑ j, 1/‖x i-rm i x j‖)*f x^2
lemma wI {f F w : Cf 3 → ℝ} (k : HasCompactSupport f) (I : Integrable F) (c : Continuous w) (z : ∀ x, f x=0 → (∀ v, D f v x=0) → F x=0) : Integrable fun x => w x*F x :=
  (I.integrableOn.continuousOn_mul c.continuousOn k).integrable_of_forall_notMem_eq_zero fun x hx => by simp [z x (Dz hx).1 (Dz hx).2]
lemma restL {f} (H : S.IsState f) (i : Fin 3) (w : Space → ℝ) (c : Continuous fun x : Cf 3 => w (x i)) (wp : ∀ y, 0 ≤ w y) : Le (fun x => -(w (x i)*rest f i x)) 0 := by
  obtain ⟨h,k,p,-⟩ := H
  --> h : ContDiff ℝ (↑⊤) f;  k : HasCompactSupport f;  p : S.Allowed f
  have s (c hc) := sing i c hc (U:=fun x => f x^2) (h.continuous.pow 2) (cs k (by zz))
  --> s : ∀ (c : Cf 2 → Space), Continuous c → Integrable (fun x => f x ^ 2 / ‖x i - c (rm i x)‖) volume
  have I : Integrable (rest f i) := ((((((denI3 h k e0).sub (ig k (Kc h i) (by zz))).add ((s (fun _ => cA) (by fun_prop)).const_mul 14)).add ((s (fun _ => cB) (by fun_prop)).const_mul 2)).sub (s (· 0) (by fun_prop))).sub (s (· 1) (by fun_prop))).congr (ae_of_all _ fun x => by simp [rest,vv]; /-> x : Cf 3  ⊢ den e0 f x - K f i x + 14 * (f x ^ 2 / ‖x i - cA‖) + 2 * (f x ^ 2 / ‖x i - cB‖) - f x ^ 2 / ‖x i - rm i x 0‖ - f x ^ 2 / ‖x i - rm i x 1‖ = den e0 f x - K f i x + (14 / ‖x i - cA‖ + 2 / ‖x i - cB‖ - (‖x i - rm i x 0‖⁻¹ + ‖x i - rm i x 1‖⁻¹)) * f x ^ 2 -/ ring)
  have J := wI k I c (by unfold rest den; /-> ⊢ ∀ (x : Cf 3), f x = 0 → (∀ (v : Cf 3), D f v x = 0) → ∑ i, K f i x + (coulomb nuclei x + e0) * f x ^ 2 - K f i x + (vv (x i) - ∑ j, 1 / ‖x i - rm i x j‖) * f x ^ 2 = 0 -/ zz)
  --> J : Integrable (fun x => w (x i) * rest f i x) volume
  refine ⟨J.neg,?_⟩
  --> ⊢ ∫ (x : Cf 3), (fun x => -(w (x i) * rest f i x)) x ≤ 0
  have m := (spm i).symm
  --> m : MeasurePreserving (⇑(sp i).symm) (volume.prod volume) volume
  rw [integral_neg,neg_nonpos,← m.integral_comp',integral_prod _ (by exact m.integrable_comp_of_integrable J)]
  --> ⊢ 0 ≤ ∫ (x : Space) (y : Cf 2), w ((sp i).symm (x, y) i) * rest f i ((sp i).symm (x, y))
  refine integral_nonneg fun y => ?_
  --> y : Space  ⊢ 0 y ≤ ∫ (y_1 : Cf 2), w ((sp i).symm (y, y_1) i) * rest f i ((sp i).symm (y, y_1))
  let n : Cf 2 → Cf 3 := fun z => i.insertNth y z
  have n0 (z) : n z i=y := by simp [n]
  have n1 (z) : rm i (n z)=z := by funext j; /-> j : Fin 2  ⊢ rm i (n z) j = z j -/ simp [n,rm]
  have ns : ContDiff ℝ (⊤:ℕ∞) n := by
    rw [contDiff_pi,Fin.forall_iff_succAbove i]; simp [n]; /-> ⊢ (ContDiff ℝ ↑⊤ fun x => y) ∧ (ContDiff ℝ ↑⊤ fun x => x 0) ∧ ContDiff ℝ ↑⊤ fun x => x 1 -/ exact ⟨by fun_prop,by fun_prop,by fun_prop⟩
  have fs : Sm fun z => f (n z) := h.comp ns
  have d (j k z) : D (fun z => f (n z)) (ee j k) z=D f (ee (i.succAbove j) k) (n z) := Deq fs (by
    --> j : Fin 2;  k : Fin 3;  z : Cf 2
    --> ⊢ HasDerivAt (fun t => f (n (z + t • ee j k))) (D f (ee (i.succAbove j) k) (n z)) 0
    have this (t : ℝ) : n (z+t•ee j k)=n z+t•ee (i.succAbove j) k := by
      rw [funext_iff,Fin.forall_iff_succAbove i]; /-> ⊢ n (z + t • ee j k) i = (n z + t • ee (i.succAbove j) k) i ∧ ∀ (i_1 : Fin 2), n (z + t • ee j k) (i.succAbove i_1) = (n z + t • ee (i.succAbove j) k) (i.succAbove i_1) -/ simp [n,ee,Pi.single_apply]
    simp only [this]; /-> ⊢ HasDerivAt (fun t => f (n z + t • ee (i.succAbove j) k)) (D f (ee (i.succAbove j) k) (n z)) 0 -/ exact ld h _ _)
  have e (z) : rest f i (n z)=den e0 (fun z => f (n z)) z := by
    unfold rest den; rw [Fin.sum_univ_succAbove _ i,csplit i]; simp only [K,d,n1]; /-> ⊢ ∑ k, D f (ee i k) (n z) ^ 2 / 2 + ∑ i_1, ∑ k, D f (ee (i.succAbove i_1) k) (n z) ^ 2 / 2 + (coulomb nuclei z - vv (n z i) + ∑ x, 1 / ‖n z i - z x‖ + e0) * f (n z) ^ 2 - ∑ k, D f (ee i k) (n z) ^ 2 / 2 + (vv (n z i) - ∑ x, 1 / ‖n z i - z x‖) * f (n z) ^ 2 = ∑ i_1, ∑ x, D f (ee (i.succAbove i_1) x) (n z) ^ 2 / 2 + (coulomb nuclei z + e0) * f (n z) ^ 2 -/ ring
  show 0 ≤ ∫ z, w (n z i)*rest f i (n z)
  simp only [n0,e,integral_const_mul]
  --> ⊢ 0 ≤ w y * ∫ (a : Cf 2), den e0 (fun z => f (n z)) a
  refine mul_nonneg (wp y) (hvz i fs ?_ ?_)
  --> ⊢ HasCompactSupport fun z => f (n z)
  · exact HasCompactSupport.of_support_subset_isCompact (k.isCompact.image (f:=rm i) (by unfold rm; fun_prop)) fun z hz => ⟨n z,subset_tsupport _ hz,n1 z⟩
  --> ⊢ i = 2 → ∀ (x : Cf 3), f (n (rm i (sw x))) = -f (n (rm i x))
  · rintro rfl x
    --> c : Continuous fun x => w (x 2)
    --> s : ∀ (c : Cf 2 → Space), Continuous c → Integrable (fun x => f x ^ 2 / ‖x 2 - c (rm 2 x)‖) volume
    --> I : Integrable (rest f 2) volume;  J : Integrable (fun x => w (x 2) * rest f 2 x) volume
    --> m : MeasurePreserving (⇑(sp 2).symm) (volume.prod volume) volume;  n0 : ∀ (z : Cf 2), n z 2 = y
    --> n1 : ∀ (z : Cf 2), rm 2 (n z) = z
    --> d : ∀ (j : Fin 2) (k : Fin 3) (z : Cf 2), D (fun z => f (n z)) (ee j k) z = D f (ee (Fin.succAbove 2 j) k) (n z)
    --> e : ∀ (z : Cf 2), rest f 2 (n z) = den e0 (fun z => f (n z)) z;  x : Cf 3
    --> ⊢ f (n (rm 2 (sw x))) = -f (n (rm 2 x))
    rw [← pau.1 p]; congr 1
    --> ⊢ n (rm 2 (sw x)) = sw (n (rm 2 x))
    have this (x) : n (rm 2 x)=Function.update x 2 y := Fin.insertNth_removeNth 2 y x
    funext j; /-> j : Fin 3  ⊢ n (rm 2 (sw x)) j = sw (n (rm 2 x)) j -/ fin_cases j <;> simp [this]
lemma ims {f G : Cf 3 → ℝ} (H : S.IsState f) (g : Sm G) (sy : ∀ x, G (sw x)=G x) (M : ℝ) (hM : ∀ x, G x<M) (hK : ∀ x, ∑ i, K G i x ≤ (M-G x)/25) :
    ∃ F, Le F (M*(S.energy f-S.groundEnergy)+1/100) ∧ ∀ x, G x*den e0 f x+f x/2*∑ i, ∑ k, D G (ee i k) x*D f (ee i k) x ≤ F x := by
  have e := en0 H
  --> e : ∫ (x : Cf 3), den e0 f x = S.energy f - S.groundEnergy
  obtain ⟨h,k,p,n⟩ := H
  --> h : ContDiff ℝ (↑⊤) f;  k : HasCompactSupport f;  p : S.Allowed f
  --> n : ∫ (x : Fin 3 → Space), f x ^ 2 = 1
  have q (x) := sub_pos.2 (hM x)
  --> q : ∀ (x : Cf 3), 0 < M - G x
  let w := fun x => √(M-G x)
  have s : Sm w := (contDiff_const.sub g).sqrt fun x => (q x).ne'
  have w2 (x) : G x=M-w x^2 := by simp [w,Real.sq_sqrt (q x).le]
  have d (v x) : D G v x= -(2*w x*D w v x) := Deq g (by simp only [w2]; rw [← Dsq s]; /-> v x : Cf 3  ⊢ HasDerivAt (fun t => M - w (x + t • v) ^ 2) (-D (fun x => w x ^ 2) v x) 0 -/ exact (ld (s.pow 2) v x).const_sub M)
  have c : HasCompactSupport fun x => w x*f x := cs k (by zz)
  have P := pos (s.mul h) c (pau.2 fun x => by simp [w,sy,pau.1 p])
  --> P : 0 ≤ ∫ (x : Cf 3), den e0 (fun x => w x * f x) x
  have L := ((Le.of (denI3 h k _) e M).add (Le.of (sqI h k) n (1/100))).add (Le.of (denI3 (s.mul h) c e0) rfl (-1))
  --> L : Le (fun x => M * den e0 f x + 1 / 100 * f x ^ 2 + -1 * den e0 (fun x => w x * f x) x) (M * (S.energy f - S.groundEnergy) + 1 / 100 * 1 + -1 * ∫ (x : Cf 3), den e0 (fun x => w x * f x) x)
  refine ⟨_,⟨L.1,L.2.trans (by linarith)⟩,fun x => ?_⟩
  --> x : Cf 3  ⊢ … ≤ M * den e0 f x + 1 / 100 * f x ^ 2 + -1 * den e0 (fun x => w x * f x) x
  have : ∑ i, K w i x ≤ 1/100 := by
    refine le_of_mul_le_mul_left ?_ (show 0<w x^2 by linarith [w2 x,q x])
    --> ⊢ w x ^ 2 * ∑ i, K w i x ≤ w x ^ 2 * (1 / 100)
    have := hK x
    --> this : ∑ i, K G i x ≤ (M - G x) / 25
    simp only [K,d,w2,Fin.sum_univ_three] at this ⊢; linear_combination this/4
  simp only [den,K,Dmul s h,d,w2,Fin.sum_univ_three] at this ⊢
  --> this : D w (ee 0 0) x ^ 2 / 2 + D w (ee 0 1) x ^ 2 / 2 + D w (ee 0 2) x ^ 2 / 2 + (D w (ee 1 0) x ^ 2 / 2 + D w (ee 1 1) x ^ 2 / 2 + D w (ee 1 2) x ^ 2 / 2) + (D w (ee 2 0) x ^ 2 / 2 + D w (ee 2 1) x ^ 2 / 2 + D w (ee 2 2) x ^ 2 / 2) ≤ 1 / 100
  --> ⊢ (long)
  linear_combination f x^2*this
def ev : List ℝ → ℝ → ℝ | [],_ => 0 | a::l,s => a+s*ev l s
def dv : List ℝ → ℝ → ℝ | [],_ => 0 | _::l,s => ev l s+s*dv l s
def bv : List ℝ → ℝ → ℝ → ℝ | [],_,_ => 0 | a::l,s,t => a*t^l.length+s*bv l s t
lemma bvp (l : List ℝ) (h : l.Forall (0 ≤ ·)) (s t : ℝ) (a : 0 ≤ s) (b : 0 ≤ t) : 0 ≤ bv l s t := by
  induction l with
  --> h : List.Forall (fun x => 0 ≤ x) []  ⊢ 0 ≤ bv [] s t
  | nil => simp [bv]
  --> c : ℝ;  ih : List.Forall (fun x => 0 ≤ x) l → 0 ≤ bv l s t;  h : List.Forall (fun x => 0 ≤ x) (c :: l)
  --> ⊢ 0 ≤ bv (c :: l) s t
  | cons c l ih => rw [List.forall_cons] at h; have := ih h.2; have := h.1; unfold bv; /-> h : 0 ≤ c ∧ List.Forall (fun x => 0 ≤ x) l;  this✝ : 0 ≤ bv l s t;  this : 0 ≤ c  ⊢ 0 ≤ c * t ^ l.length + s * bv l s t -/ positivity
lemma evs (l) : Sm (ev l) := by
  induction l with
  --> ⊢ Sm (ev [])
  | nil => exact contDiff_const (c:=(0:ℝ))
  --> c : ℝ;  ih : Sm (ev l)  ⊢ Sm (ev (c :: l))
  | cons c l ih => exact (contDiff_const (c:=c)).add (contDiff_id.mul ih)
lemma evd (l s) : HasDerivAt (ev l) (dv l s) s := by
  induction l with
  | nil => exact hasDerivAt_const s (0:ℝ)
  | cons c l ih => exact (((hasDerivAt_id' s).mul ih).const_add c).congr_deriv (by simp [dv])
def ka (s : ℝ) := expNegInvGlue (10^9*(133/1000-s))
lemma kas : Sm ka := expNegInvGlue.contDiff.comp (by fun_prop)
lemma ka0 (s) : 0 ≤ ka s := expNegInvGlue.nonneg _
lemma kaz {s : ℝ} (h : 133/1000 ≤ s) : ka s=0 := expNegInvGlue.zero_of_nonpos (by linarith)
lemma ka1 (s) : ka s ≤ 1 := by
  unfold ka expNegInvGlue; split_ifs with h
  --> h : 10 ^ 9 * (133 / 1000 - s) ≤ 0  ⊢ 0 ≤ 1
  · simp
  --> h : ¬10 ^ 9 * (133 / 1000 - s) ≤ 0  ⊢ Real.exp (-(10 ^ 9 * (133 / 1000 - s))⁻¹) ≤ 1
  · exact Real.exp_le_one_iff.2 (neg_nonpos.2 (inv_nonneg.2 (by linarith)))
lemma kp (l) (q : ℝ → ℝ) (h : ∀ s, q s= -ev l s/10^9-2*(133/1000-s)*ev l s+(133/1000-s)^2*dv l s) : Pr (fun s => ka s*((133/1000-s)^2*ev l s)) (fun s => ka s*q s) := by
  refine fun s _ => ⟨(kas.mul (ContDiff.mul (by fun_prop) (evs l))).contDiffAt,?_⟩
  --> s : ℝ;  x✝ : 0 < s
  --> ⊢ HasDerivAt (fun s => ka s * ((133 / 1000 - s) ^ 2 * ev l s)) ((fun s => ka s * q s) s) s
  have a (x) : HasDerivAt expNegInvGlue ((x^2)⁻¹*expNegInvGlue x) x := by simpa using expNegInvGlue.hasDerivAt_polynomial_eval_inv_mul 1 x
  have t := (hasDerivAt_id' s).const_sub (133/1000)
  --> t : HasDerivAt (fun x => 133 / 1000 - x) (-1) s
  have b : HasDerivAt ka (((10^9*(133/1000-s))^2)⁻¹*ka s*(10^9* -1)) s := (a _).comp s (t.const_mul (10^9))
  refine (b.fun_mul ((t.fun_pow 2).fun_mul (evd l s))).congr_deriv ?_
  --> ⊢ ((10 ^ 9 * (133 / 1000 - s)) ^ 2)⁻¹ * ka s * (10 ^ 9 * -1) * ((133 / 1000 - s) ^ 2 * ev l s) + ka s * (↑2 * (133 / 1000 - s) ^ (2 - 1) * -1 * ev l s + (133 / 1000 - s) ^ 2 * dv l s) = (fun s => ka s * q s) s
  simp only [h]
  --> ⊢ … = ka s * (-ev l s / 10 ^ 9 - 2 * (133 / 1000 - s) * ev l s + (133 / 1000 - s) ^ 2 * dv l s)
  by_cases z : 133/1000-s=0
  --> z : 133 / 1000 - s = 0
  · simp [kaz (s:=s) (by linarith)]
  --> z : ¬133 / 1000 - s = 0
  generalize 133/1000-s=u at z ⊢
  --> u : ℝ;  z : ¬u = 0
  --> ⊢ ((10 ^ 9 * u) ^ 2)⁻¹ * ka s * (10 ^ 9 * -1) * (u ^ 2 * ev l s) + ka s * (↑2 * u ^ (2 - 1) * -1 * ev l s + u ^ 2 * dv l s) = ka s * (-ev l s / 10 ^ 9 - 2 * u * ev l s + u ^ 2 * dv l s)
  norm_num; field_simp; /-> ⊢ ka s * (-ev l s + 1000000000 * u * (-(ev l s * 2) + u * dv l s)) = ka s * (ev l s * (-1 - 1000000000 * u * 2) + 1000000000 * u ^ 2 * dv l s) -/ ring
def ez : List ℤ → ℝ → ℝ | [],_ => 0 | a::l,s => a+s*ez l s
def stp (c : ℤ) (l : List ℤ) : ℤ → List ℤ := l.rec (fun a => [a]) fun b _ r a => Int.add a (Int.mul c b)::r b
def sh (c : ℤ) (l : List ℤ) : List ℤ := l.rec [] fun a _ r => stp c r a
def lb (h : ℤ) : List ℤ → ℤ | [] => 0 | a::l => a+h*min 0 (lb h l)
lemma stpe (c l a s) : ez (stp c l a) s=a+(s+c)*ez l s := by
  induction l generalizing a with
  --> ⊢ ez (stp c [] a) s = ↑a + (s + ↑c) * ez [] s
  | nil => simp [stp,ez]
  --> b : ℤ;  ih : ∀ (a : ℤ), ez (stp c l a) s = ↑a + (s + ↑c) * ez l s
  --> ⊢ ez (stp c (b :: l) a) s = ↑a + (s + ↑c) * ez (b :: l) s
  | cons b l ih => change ez ((a+c*b)::stp c l b) s=_; simp [ez,ih]; /-> ⊢ ↑a + ↑c * ↑b + s * (↑b + (s + ↑c) * ez l s) = ↑a + (s + ↑c) * (↑b + s * ez l s) -/ ring
lemma she (c l s) : ez (sh c l) s=ez l (s+c) := by
  induction l with
  --> ⊢ ez (sh c []) s = ez [] (s + ↑c)
  | nil => rfl
  --> b : ℤ;  ih : ez (sh c l) s = ez l (s + ↑c)  ⊢ ez (sh c (b :: l)) s = ez (b :: l) (s + ↑c)
  | cons b l ih => change ez (stp c (sh c l) b) s=_; /-> ⊢ ez (stp c (sh c l) b) s = ez (b :: l) (s + ↑c) -/ rw [stpe,ih,ez]
lemma lbe (h : ℤ) (l) (s : ℝ) (a : 0 ≤ s) (b : s ≤ h) : lb h l ≤ ez l s := by
  induction l with
  --> ⊢ ↑(lb h []) ≤ ez [] s
  | nil => simp [lb,ez]
  | cons c l ih =>
    --> c : ℤ;  ih : ↑(lb h l) ≤ ez l s  ⊢ ↑(lb h (c :: l)) ≤ ez (c :: l) s
    simp only [lb,ez]; push_cast
    --> ⊢ ↑c + ↑h * min 0 ↑(lb h l) ≤ ↑c + s * ez l s
    nlinarith [min_le_left 0 (lb h l:ℝ),(min_le_right 0 (lb h l:ℝ)).trans ih]
lemma cell (l) (a b : ℤ) (h : 0 ≤ lb (b-a) (sh a l)) (s : ℝ) (u : a ≤ s) (v : s ≤ b) : 0 ≤ ez l s := by
  have := lbe (b-a) (sh a l) (s-a) (by linarith) (by push_cast; /-> ⊢ s - ↑a ≤ ↑b - ↑a -/ linarith)
  --> this : ↑(lb (b - a) (sh a l)) ≤ ez (sh a l) (s - ↑a)
  rw [she,sub_add_cancel] at this
  --> this : ↑(lb (b - a) (sh a l)) ≤ ez l s
  exact le_trans (by exact_mod_cast h) this
set_option Elab.async false
set_option maxHeartbeats 600000
set_option maxRecDepth 10000
def lam : ℝ := 76873/10
def pp (s : ℝ) : ℝ := ev [31959050679/10000000, 78636189093/156250, -62458585544189/10000000, -4662162575046173/10000000, 562492851085675829… (a table of numbers)
def p0 (s : ℝ) : ℝ := ev [565323647460831/10000000000000, 5032662977925933/625000000000, -2411573352131391221/10000000000000, -6082229393328… (a table of numbers)
def p1 (s : ℝ) : ℝ := ev [72021500134241877321/10000000000000000, -381120693191045658997/625000000000000, -155787465778739581046811/10000000… (a table of numbers)
def p2 (s : ℝ) : ℝ := ev [-127024022177432346093594805321/10000000000000000000000000, -66353331797239168849777656689/31250000000000000000000… (a table of numbers)
def be (s : ℝ) : ℝ := ev [14002483/1000000, -5717135931/2500000, 48269233119/156250, -244492035642143/10000000, 14173828172469669/10000000, … (a table of numbers)
def h0 (s : ℝ) : ℝ := ev [7915934763068279243373/10000000000000000000, -413241025816803741553101/25000000000000000000, -21634981554015889510… (a table of numbers)
def h1 (s : ℝ) : ℝ := ev [-5029566857161473595538618678973/10000000000000000000000000000, -3567587987126748683046440893313899/25000000000000… (a table of numbers)
def Zq1 : List ℤ := [395633884530847191492880…(113 characters), 9734… (a table of numbers)
lemma q1_0 (s : ℝ) (a : 0 ≤ s) (b : s ≤ (122513:ℤ)) : 0 ≤ ez Zq1 s := cell Zq1 0 122513 (by decide +kernel) s (by exact_mod_cast a) b
lemma q1_122513 (s : ℝ) (a : 0 ≤ s) (b : s ≤ (396407:ℤ)) : 0 ≤ ez Zq1 s := (le_total s ((122513:ℤ):ℝ)).elim (q1_0 s a) fun a => cell Zq1 122513 396407 (by decide +kernel) s (by exact_mod_cast a) b
lemma q1_396407 (s : ℝ) (a : 0 ≤ s) (b : s ≤ (851200:ℤ)) : 0 ≤ ez Zq1 s := …  -- left out, as it's much like another proof
lemma q1 (s : ℝ) (l : 0 ≤ s) (r : s ≤ 133/1000) : 0 ≤ pp s := by
  have H := div_nonneg (q1_396407 (6400000*s) (by linarith) (by push_cast; linarith)) (show (0:ℝ) ≤ 123794003928538027489912…(110 characters) by norm_num)
  refine (H).trans_eq ?_
  simp only [pp,p0,p1,p2,be,h0,h1,lam,ev,dv,bv,List.length,ez,Zq1,Int.cast_neg,Int.cast_ofNat]; ring
def Zq2 : List ℤ := [433432704005760376175822…(110 characters), -221170… (a table of numbers)
lemma q2_0 (s : ℝ) (a : 0 ≤ s) (b : s ≤ (19597:ℤ)) : 0 ≤ ez Zq2 s := cell Zq2 0 19597 (by decide +kernel) s (by exact_mod_cast a) b
lemma q2_19597 (s : ℝ) (a : 0 ≤ s) (b : s ≤ (35194:ℤ)) : 0 ≤ ez Zq2 s := …  -- left out, as it's much like another proof
lemma q2_35194 (s : ℝ) (a : 0 ≤ s) (b : s ≤ (46754:ℤ)) : 0 ≤ ez Zq2 s := …  -- left out, as it's much like another proof
lemma q2_46754 (s : ℝ) (a : 0 ≤ s) (b : s ≤ (55265:ℤ)) : 0 ≤ ez Zq2 s := …  -- left out, as it's much like another proof
lemma q2_55265 (s : ℝ) (a : 0 ≤ s) (b : s ≤ (63711:ℤ)) : 0 ≤ ez Zq2 s := …  -- left out, as it's much like another proof
lemma q2_63711 (s : ℝ) (a : 0 ≤ s) (b : s ≤ (125637:ℤ)) : 0 ≤ ez Zq2 s := …  -- left out, as it's much like another proof
lemma q2_125637 (s : ℝ) (a : 0 ≤ s) (b : s ≤ (266046:ℤ)) : 0 ≤ ez Zq2 s := …  -- left out, as it's much like another proof
lemma q2_266046 (s : ℝ) (a : 0 ≤ s) (b : s ≤ (504194:ℤ)) : 0 ≤ ez Zq2 s := …  -- left out, as it's much like another proof
lemma q2_504194 (s : ℝ) (a : 0 ≤ s) (b : s ≤ (774988:ℤ)) : 0 ≤ ez Zq2 s := …  -- left out, as it's much like another proof
lemma q2_774988 (s : ℝ) (a : 0 ≤ s) (b : s ≤ (851200:ℤ)) : 0 ≤ ez Zq2 s := …  -- left out, as it's much like another proof
lemma q2 (s : ℝ) (l : 0 ≤ s) (r : s ≤ 133/1000) : 0 ≤ be s-7 := by
  have H := div_nonneg (q2_774988 (6400000*s) (by linarith) (by push_cast; linarith)) (show (0:ℝ) ≤ 618970019642690137449562…(109 characters) by norm_num)
  refine (H).trans_eq ?_
  simp only [pp,p0,p1,p2,be,h0,h1,lam,ev,dv,bv,List.length,ez,Zq2,Int.cast_neg,Int.cast_ofNat]; ring
def Zq3 : List ℤ := [155278524495198903945933…(119 characters)… (a table of numbers)
lemma q3_0 (s : ℝ) (a : 0 ≤ s) (b : s ≤ (44450:ℤ)) : 0 ≤ ez Zq3 s := cell Zq3 0 44450 (by decide +kernel) s (by exact_mod_cast a) b
lemma q3_44450 (s : ℝ) (a : 0 ≤ s) (b : s ≤ (131770:ℤ)) : 0 ≤ ez Zq3 s := …  -- left out, as it's much like another proof
lemma q3_131770 (s : ℝ) (a : 0 ≤ s) (b : s ≤ (290068:ℤ)) : 0 ≤ ez Zq3 s := …  -- left out, as it's much like another proof
lemma q3_290068 (s : ℝ) (a : 0 ≤ s) (b : s ≤ (523655:ℤ)) : 0 ≤ ez Zq3 s := …  -- left out, as it's much like another proof
lemma q3_523655 (s : ℝ) (a : 0 ≤ s) (b : s ≤ (748646:ℤ)) : 0 ≤ ez Zq3 s := …  -- left out, as it's much like another proof
lemma q3_748646 (s : ℝ) (a : 0 ≤ s) (b : s ≤ (845378:ℤ)) : 0 ≤ ez Zq3 s := …  -- left out, as it's much like another proof
lemma q3_845378 (s : ℝ) (a : 0 ≤ s) (b : s ≤ (851178:ℤ)) : 0 ≤ ez Zq3 s := …  -- left out, as it's much like another proof
lemma q3_851178 (s : ℝ) (a : 0 ≤ s) (b : s ≤ (851200:ℤ)) : 0 ≤ ez Zq3 s := …  -- left out, as it's much like another proof
lemma q3 (s : ℝ) (l : 0 ≤ s) (r : s ≤ 133/1000) : 0 ≤ (133/1000-s)^2*h0 s-h1 s*s := by
  have H := div_nonneg (q3_851178 (6400000*s) (by linarith) (by push_cast; linarith)) (show (0:ℝ) ≤ 196159429230833773869868…(235 characters) by norm_num)
  refine (mul_nonneg (sq_nonneg (133/1000-s)) H).trans_eq ?_
  simp only [pp,p0,p1,p2,be,h0,h1,lam,ev,dv,bv,List.length,ez,Zq3,Int.cast_neg,Int.cast_ofNat]; ring

-- Left out here: 34 repetitive declarations (Zq4, q4_0, q4_1661, …, q4_847952).
lemma q4 (s : ℝ) (l : 0 ≤ s) (r : s ≤ 133/1000) : 0 ≤ (be s-14)*(133/1000-s)^2*p0 s+s*(-(3528/1000)*(133/1000-s)^2*p0 s-2*(133/1000-s)^2*p0 s*be s^2+h1 s-p2 s/4)+lam*s^2 := by
  have H := div_nonneg (q4_847952 (6400000*s) (by linarith) (by push_cast; linarith)) (show (0:ℝ) ≤ 254629497041810760783555…(361 characters) by norm_num)
  refine (H).trans_eq ?_
  simp only [pp,p0,p1,p2,be,h0,h1,lam,ev,dv,bv,List.length,ez,Zq4,Int.cast_neg,Int.cast_ofNat]; ring
lemma r0 (s : ℝ) : p0 s=(133/1000-s)^2*pp s := by simp only [pp,p0,p1,p2,be,h0,h1,lam,ev,dv,bv,List.length] <;> ring
lemma r1 (s : ℝ) : h0 s=p0 s*be s := by simp only [pp,p0,p1,p2,be,h0,h1,lam,ev,dv,bv,List.length] <;> ring
lemma d0 : Pr (fun s => ka s*((133/1000-s)^2*p0 s)) (fun s => ka s*((133/1000-s)^2*p1 s)) := by unfold p0; (with_reducible refine kp _ _ (fun s => ?_)); /-> s : ℝ  ⊢ (long) -/ simp only [pp,p0,p1,p2,be,h0,h1,lam,ev,dv,bv,List.length] <;> ring
lemma d1 : Pr (fun s => ka s*((133/1000-s)^2*p1 s)) (fun s => ka s*p2 s) := …  -- left out, as it's much like another proof
lemma d2 : Pr (fun s => ka s*((133/1000-s)^2*h0 s)) (fun s => ka s*h1 s) := by unfold h0; (with_reducible refine kp _ _ (fun s => ?_)); simp only [pp,p0,p1,p2,be,h0,h1,lam,ev,dv,bv,List.length] <;> ring
def G0 (s : ℝ) := ka s*((133/1000-s)^2*p0 s)
def G1 (s : ℝ) := ka s*((133/1000-s)^2*p1 s)
def g0 (s : ℝ) := G0 s/s
def g1 (s : ℝ) := (G1 s*s-G0 s)/s^2
def PP (s : ℝ) := ka s*p2 s*s^2-3*G1 s*s+3*G0 s
def A1 (s : ℝ) := (ka s*h1 s*s-ka s*((133/1000-s)^2*h0 s))/s^2
lemma pg : Pr g0 g1 := d0.div
lemma pa : Pr (fun s => g0 s*be s) A1 := by
  have : (fun s => g0 s*be s)=fun s => ka s*((133/1000-s)^2*h0 s)/s := by funext s; simp only [g0,G0,r1]; /-> s : ℝ  ⊢ ka s * ((133 / 1000 - s) ^ 2 * p0 s) / s * be s = ka s * ((133 / 1000 - s) ^ 2 * (p0 s * be s)) / s -/ ring
  rw [this]; /-> ⊢ Pr (fun s => ka s * ((133 / 1000 - s) ^ 2 * h0 s) / s) A1 -/ exact d2.div
lemma py : Pr (fun s => -(g1 s/s)) (fun s => -PP s/s^4) := by
  intro s h
  --> s : ℝ;  h : 0 < s
  --> ⊢ ContDiffAt ℝ (↑⊤) (fun s => -(g1 s / s)) s ∧ HasDerivAt (fun s => -(g1 s / s)) ((fun s => -PP s / s ^ 4) s) s
  have a : ContDiffAt ℝ (⊤:ℕ∞) G0 s ∧ HasDerivAt G0 (G1 s) s := d0 s h
  have b : ContDiffAt ℝ (⊤:ℕ∞) G1 s ∧ HasDerivAt G1 (ka s*p2 s) s := d1 s h
  have i := hasDerivAt_id' s
  --> i : HasDerivAt (fun x => x) 1 s
  constructor
  --> ⊢ ContDiffAt ℝ (↑⊤) (fun s => -(g1 s / s)) s
  · have := a.1; have := b.1; unfold g1; /-> this✝ : ContDiffAt ℝ (↑⊤) G0 s;  this : ContDiffAt ℝ (↑⊤) G1 s  ⊢ ContDiffAt ℝ (↑⊤) (fun s => -((G1 s * s - G0 s) / s ^ 2 / s)) s -/ fun_prop (disch := positivity)
  --> ⊢ HasDerivAt (fun s => -(g1 s / s)) ((fun s => -PP s / s ^ 4) s) s
  · refine ((((b.2.fun_mul i).fun_sub a.2).fun_div (i.fun_pow 2) (by positivity)).fun_div i h.ne').fun_neg.congr_deriv ?_
    --> ⊢ -((((ka s * p2 s * s + G1 s * 1 - G1 s) * s ^ 2 - (G1 s * s - G0 s) * (↑2 * s ^ (2 - 1) * 1)) / (s ^ 2) ^ 2 * s - (G1 s * s - G0 s) / s ^ 2 * 1) / s ^ 2) = (fun s => -PP s / s ^ 4) s
    unfold PP; norm_num; field_simp; /-> ⊢ -(ka s * p2 s * s ^ 2 - (s * G1 s - G0 s) * 2 - (s * G1 s - G0 s)) = -(G0 s * 3) + s * (G1 s * 3 - ka s * p2 s * s) -/ ring
lemma gp {s} (h : 0<s) : 0 ≤ g0 s := by
  rcases le_total s (133/1000) with r|r
  --> r : s ≤ 133 / 1000
  · have := q1 s h.le r; have := ka0 s; unfold g0 G0; rw [r0]; /-> this✝ : 0 ≤ pp s;  this : 0 ≤ ka s  ⊢ 0 ≤ ka s * ((133 / 1000 - s) ^ 2 * ((133 / 1000 - s) ^ 2 * pp s)) / s -/ positivity
  --> r : 133 / 1000 ≤ s
  · simp [g0,G0,kaz r]
lemma cts : Continuous G0 ∧ Continuous G1 ∧ Continuous PP := by
  have := kas.continuous
  --> this : Continuous ka
  have : Continuous p0 := (evs _).continuous
  have : Continuous p1 := (evs _).continuous
  have : Continuous p2 := (evs _).continuous
  unfold PP G0 G1; /-> ⊢ (Continuous fun s => ka s * ((133 / 1000 - s) ^ 2 * p0 s)) ∧ (Continuous fun s => ka s * ((133 / 1000 - s) ^ 2 * p1 s)) ∧ Continuous fun s => ka s * p2 s * s ^ 2 - 3 * (ka s * ((133 / 1000 - s) ^ 2 * p1 s)) * s + 3 * (ka s * ((133 / 1000 - s) ^ 2 * p0 s)) -/ refine ⟨?_,?_,?_⟩ <;> fun_prop
lemma bnd {f : ℝ → ℝ} {a : ℝ} (h : 0<a) (c : ∀ s, 0<s → ContinuousAt f s) (z : ∀ s, ka s=0 → f s=0) : ∃ M>0, ∀ s, a ≤ s → f s ≤ M := by
  obtain ⟨M,m⟩ := (isCompact_Icc (a:=a) (b:=1)).exists_bound_of_continuousOn (f:=f) fun s hs => (c s (h.trans_le hs.1)).continuousWithinAt
  --> M : ℝ;  m : ∀ x ∈ Set.Icc a 1, ‖f x‖ ≤ M
  refine ⟨max M 1,by positivity,fun s hs => ?_⟩
  --> s : ℝ;  hs : a ≤ s  ⊢ f s ≤ max M 1
  rcases le_total s 1 with r|r
  --> r : s ≤ 1
  · exact le_max_of_le_left ((le_abs_self _).trans (m s ⟨hs,r⟩))
  --> r : 1 ≤ s
  · rw [z s (kaz (by linarith))]; /-> ⊢ 0 ≤ max M 1 -/ positivity
lemma PPb : ∃ C>0, ∀ s, 0<s → (3-PP s)/s^5 ≤ C := by
  have z : 3<PP 0 := by
    have k : 1-1/10^8 ≤ ka 0 := by
      rw [ka,expNegInvGlue,if_neg (by norm_num)]; /-> ⊢ 1 - 1 / 10 ^ 8 ≤ Real.exp (-(10 ^ 9 * (133 / 1000 - 0))⁻¹) -/ exact le_trans (by norm_num) (Real.add_one_le_exp _)
    simp only [PP,G0,p0,ev]; norm_num; /-> ⊢ 1 < ka 0 * (10000009999934639559 / 10000000000000000000) -/ linarith
  have c := cts.2.2
  --> c : Continuous PP
  obtain ⟨a,ha,H⟩ := Metric.eventually_nhds_iff.1 (continuousAt_const.eventually_lt c.continuousAt z)
  --> a : ℝ;  ha : a > 0;  H : ∀ ⦃y : ℝ⦄, dist y 0 < a → 3 < PP y
  obtain ⟨M,m,B⟩ := bnd (f:=fun s => -PP s/s^5) ha (fun s h => by fun_prop (disch:=positivity)) (fun s h => by simp [PP,G0,G1,h])
  --> M : ℝ;  m : M > 0;  B : ∀ (s : ℝ), a ≤ s → -PP s / s ^ 5 ≤ M
  refine ⟨M+3/a^5,by positivity,fun s h => ?_⟩
  --> s : ℝ;  h : 0 < s  ⊢ (3 - PP s) / s ^ 5 ≤ M + 3 / a ^ 5
  rcases lt_or_ge s a with r|r
  --> r : s < a
  · have := @H s (by simpa [abs_of_pos h])
    --> this : 3 < PP s
    exact (div_nonpos_of_nonpos_of_nonneg (by linarith) (by positivity)).trans (by positivity)
  --> r : a ≤ s
  · have : 3/s^5 ≤ 3/a^5 := by gcongr
    linear_combination this+B s r
lemma scal {a r s b : ℝ} (hr : 0<r) (rs : r ≤ s) (e : s^2=r^2+a^2) (hb : 7/10 ≤ r+b) (H : a^2*((3-PP s)/s^5) ≤ 1/25) :
    3*a^2/s^5/4-(lam+1/100)  ≤  -g0 s*(14/r+2/b)-2*g0 s*be s^2+(2*g0 s*be s+A1 s/s*r^2)/r-(3*g1 s/s+PP s/s^5*r^2)/4 := by
  have h := hr.trans_le rs
  --> h : 0 < s
  have lp : 0 ≤ lam := by norm_num [lam]
  rcases le_total (133/1000) s with z|z
  --> z : 133 / 1000 ≤ s
  · simp [g0,g1,A1,PP,G0,G1,kaz z] at H ⊢; /-> H : a ^ 2 * (3 / s ^ 5) ≤ 25⁻¹  ⊢ 3 * a ^ 2 / s ^ 5 / 4 ≤ lam + 100⁻¹ -/ linear_combination H/4+lp
  --> z : s ≤ 133 / 1000
  have k := ka0 s
  --> k : 0 ≤ ka s
  have g := gp h
  --> g : 0 ≤ g0 s
  have B : 2/b ≤ 3528/1000 := by rw [div_le_iff₀ (by linarith)]; /-> ⊢ 2 ≤ 3528 / 1000 * b -/ linarith
  have C : (be s-7)/s ≤ (be s-7)/r := by have := q2 s h.le z; /-> this : 0 ≤ be s - 7 -/ gcongr
  have A : A1 s ≤ 0 := by unfold A1; /-> ⊢ (ka s * h1 s * s - ka s * ((133 / 1000 - s) ^ 2 * h0 s)) / s ^ 2 ≤ 0 -/ linear_combination ka s/s^2*q3 s h.le z
  have A' : A1 s ≤ A1 s/s*r^2/r := by
    rw [show A1 s/s*r^2/r=A1 s*r/s by field_simp,le_div_iff₀ h]; /-> ⊢ A1 s * s ≤ A1 s * r -/ exact mul_le_mul_of_nonpos_left rs A
  have E : 0 ≤ ka s*lam+(2*be s-14)*g0 s/s-3528/1000*g0 s-2*g0 s*be s^2+A1 s-(3*g1 s/s+PP s/s^5*(r^2+a^2))/4 := by
    refine (div_nonneg (mul_nonneg k (q4 s h.le z)) (sq_nonneg s)).trans_eq ?_
    --> ⊢ ka s * ((be s - 14) * (133 / 1000 - s) ^ 2 * p0 s + s * (-(3528 / 1000) * (133 / 1000 - s) ^ 2 * p0 s - 2 * (133 / 1000 - s) ^ 2 * p0 s * be s ^ 2 + h1 s - p2 s / 4) + lam * s ^ 2) / s ^ 2 = …
    rw [← e]; simp only [g0,g1,A1,PP,G0,G1,r1]; field_simp; ring
  linear_combination E+lam*ka1 s+A'+2*g0 s*C+g0 s*B+H/4
def Good (a : ℝ) := 0<a ∧ ∀ s, 0<s → a^2*((3-PP s)/s^5) ≤ 1/25
lemma good : ∀ᶠ a in 𝓝[>] (0:ℝ), Good a := by
  obtain ⟨C,-,h⟩ := PPb
  --> C : ℝ;  h : ∀ (s : ℝ), 0 < s → (3 - PP s) / s ^ 5 ≤ C
  have u : ∀ᶠ a : ℝ in 𝓝 0, a^2*C<1/25 := ContinuousAt.eventually_lt (by fun_prop) (by fun_prop) (by simp)
  filter_upwards [self_mem_nhdsWithin,nhdsWithin_le_nhds u] with a ha (u : a^2*C<1/25)
  --> a : ℝ;  ha : a ∈ Set.Ioi 0;  u : a ^ 2 * C < 1 / 25
  exact ⟨ha,fun s hs => by linear_combination u.le+a^2*h s hs⟩
def rho (a : ℝ) (f : Cf 3 → ℝ) (i : Fin 3) := ∫ x : Cf 3, spike a ‖x i-cA‖*f x^2
lemma rhoI {a f} (ha : 0<a) (H : S.IsState f) (i : Fin 3) : Integrable fun x : Cf 3 => spike a ‖x i-cA‖*f x^2 :=
  ig H.2.1 (Continuous.mul (by unfold spike; exact continuous_const.div (by fun_prop) (fun x => by positivity)) (H.1.continuous.pow 2)) (by zz)
def LL (a : ℝ) (f : Cf 3 → ℝ) (i : Fin 3) (x : Cf 3) := g0 (ss a cA (x i))*den e0 f x+f x/2*(g1 (ss a cA (x i))/ss a cA (x i))*Rad cA f i x
lemma one {a f} (g : Good a) (H : S.IsState f) (i : Fin 3) : ∃ F, Le F (lam+1/100-Real.pi*rho a f i) ∧ ∀ᵐ x, 0 ≤ F x+LL a f i x := by
  have ha := g.1
  --> ha : 0 < a
  have ⟨h,k,_,n⟩ := H
  --> h : ContDiff ℝ (↑⊤) f;  k : HasCompactSupport f;  left✝ : S.Allowed f
  --> n : ∫ (x : Fin 3 → Space), f x ^ 2 = 1
  have A := restL H i (fun y => g0 (ss a cA y)) (pg.sm ha cA i).continuous fun y => gp (ssp ha _ _)
  --> A : Le (fun x => -(g0 (ss a cA (x i)) * rest f i x)) 0
  have B := ibp1 ((py.sm ha cA i).mul (h.pow 2)) (cs k (by zz)) cA i
  --> B : Le (fun x => 3 * (-(g1 (ss a cA (x i)) / ss a cA (x i)) * f x ^ 2) + Rad cA (fun x => -(g1 (ss a cA (x i)) / ss a cA (x i)) * f x ^ 2) i x) 0
  have C := ibp2 ((pa.sm ha cA i).mul (h.pow 2)) (cs k (by zz)) (fun x => by
    --> x : Cf 3  ⊢ 0 ≤ g0 (ss a cA (x i)) * be (ss a cA (x i)) * f x ^ 2
    have s := ssp ha cA (x i)
    --> s : 0 < ss a cA (x i)
    rcases le_total (ss a cA (x i)) (133/1000) with r|r
    --> r : ss a cA (x i) ≤ 133 / 1000
    · exact mul_nonneg (mul_nonneg (gp s) (by linarith [q2 _ s.le r])) (sq_nonneg _)
    --> r : 133 / 1000 ≤ ss a cA (x i)
    · simp [g0,G0,kaz r]) cA i
  --> C : Le (fun x => (2 * (g0 (ss a cA (x i)) * be (ss a cA (x i)) * f x ^ 2) + Rad cA (fun x => g0 (ss a cA (x i)) * be (ss a cA (x i)) * f x ^ 2) i x) / ‖x i - cA‖) 0
  have L := (((A.add (B.mul (1/4) (by norm_num))).add C).add (Le.of (sqI h k) n (lam+1/100))).add (Le.of (a:=rho a f i) (rhoI ha H i) rfl (-Real.pi))
  refine ⟨_,⟨L.1,L.2.trans (by linarith)⟩,?_⟩
  filter_upwards [aen i cA] with x hx
  --> x : Cf 3;  hx : 0 < ‖x i - cA‖
  --> ⊢ 0 ≤ -(g0 (ss a cA (x i)) * rest f i x) + 1 / 4 * (3 * (-(g1 (ss a cA (x i)) / ss a cA (x i)) * f x ^ 2) + Rad cA (fun x => -(g1 (ss a cA (x i)) / ss a cA (x i)) * f x ^ 2) i x) + (2 * (g0 (ss a cA (x i)) * be (ss a cA (x i)) * f x ^ 2) + Rad cA (fun x => g0 (ss a cA (x i)) * be (ss a cA (x i)) * f x ^ 2) i x) / ‖x i - cA‖ + (lam + 1 / 100) * f x ^ 2 + -Real.pi * (spike a ‖x i - cA‖ * f x ^ 2) + LL a f i x
  have s := ssp ha cA (x i)
  --> s : 0 < ss a cA (x i)
  have ab : ‖cA-cB‖=7/10 := by
    rw [← sq_eq_sq₀ (norm_nonneg _) (by norm_num),nsq]; simp [cA,cB,Fin.sum_univ_three]; /-> ⊢ (-87e-3 - 0.613) ^ 2 = (7 / 10) ^ 2 -/ norm_num
  have T := scal (b:=‖x i-cB‖) hx (ssr a _ _) (ss2 a _ _) (by rw [← ab,norm_sub_rev (x i)]; exact norm_sub_le_norm_sub_add_norm_sub _ _ _) (g.2 _ s)
  --> T : 3 * a ^ 2 / ss a cA (x i) ^ 5 / 4 - (lam + 1 / 100) ≤ -g0 (ss a cA (x i)) * (14 / ‖x i - cA‖ + 2 / ‖x i - cB‖) - 2 * g0 (ss a cA (x i)) * be (ss a cA (x i)) ^ 2 + (2 * g0 (ss a cA (x i)) * be (ss a cA (x i)) + A1 (ss a cA (x i)) / ss a cA (x i) * ‖x i - cA‖ ^ 2) / ‖x i - cA‖ - (3 * g1 (ss a cA (x i)) / ss a cA (x i) + PP (ss a cA (x i)) / ss a cA (x i) ^ 5 * ‖x i - cA‖ ^ 2) / 4
  have e : Real.pi*spike a ‖x i-cA‖=3*a^2/ss a cA (x i)^5/4 := by unfold spike ss; /-> ⊢ Real.pi * (3 * a ^ 2 / (4 * Real.pi * √(‖x i - cA‖ ^ 2 + a ^ 2) ^ 5)) = 3 * a ^ 2 / √(‖x i - cA‖ ^ 2 + a ^ 2) ^ 5 / 4 -/ field_simp
  have w : 0 ≤ ∑ j, 1/‖x i-rm i x j‖ := Finset.sum_nonneg fun _ _ => one_div_nonneg.2 (norm_nonneg _)
  have := gp s
  --> this : 0 ≤ g0 (ss a cA (x i))
  rw [Rmul py ha (h.pow 2),Rmul pa ha (h.pow 2)]
  --> ⊢ 0 ≤ -(g0 (ss a cA (x i)) * rest f i x) + 1 / 4 * (… + (… * Rad cA (fun x => f x ^ 2) i x + -PP (ss a cA (x i)) / ss a cA (x i) ^ 4 / ss a cA (x i) * ‖x i - cA‖ ^ 2 * f x ^ 2)) + (… + (… * Rad cA (fun x => f x ^ 2) i x + A1 (ss a cA (x i)) / ss a cA (x i) * ‖x i - cA‖ ^ 2 * f x ^ 2)) / ‖x i - cA‖ + (lam + 1 / 100) * f x ^ 2 + … + LL a f i x
  simp only [Rsq h,LL,rest,vv]
  --> ⊢ 0 ≤ -(g0 (ss a cA (x i)) * (den e0 f x - K f i x + (14 / ‖x i - cA‖ + 2 / ‖x i - cB‖ - ∑ j, 1 / ‖x i - rm i x j‖) * f x ^ 2)) + 1 / 4 * (… + (… * (2 * f x * Rad cA f i x) + …)) + (… + (… * (2 * f x * Rad cA f i x) + …)) / ‖x i - cA‖ + (lam + 1 / 100) * f x ^ 2 + … + (g0 (ss a cA (x i)) * den e0 f x + f x / 2 * (g1 (ss a cA (x i)) / ss a cA (x i)) * Rad cA f i x)
  linear_combination f x^2*T+f x^2*e+g0 (ss a cA (x i))*(f x^2*w+csq f cA i x (be (ss a cA (x i))) hx)
lemma wt {a} (g : Good a) (u v : ℝ) (hu : 0 ≤ u) (hv : 0 ≤ v) : ∃ ε>0, ∀ f, S.IsState f → S.energy f ≤ S.groundEnergy+ε → Real.pi*(u*(rho a f 0+rho a f 1)+v*rho a f 2) ≤ (2*u+v)*(lam+1/100)+1/50 := by
  have ha := g.1
  --> ha : 0 < a
  have ⟨c0,c1,_⟩ := cts
  --> c0 : Continuous G0;  c1 : Continuous G1;  right✝ : Continuous PP
  obtain ⟨A,a0,hA⟩ := bnd ha (fun s h => (pg s h).2.continuousAt) (fun s h => by simp [g0,G0,h])
  --> A : ℝ;  a0 : A > 0;  hA : ∀ (s : ℝ), a ≤ s → g0 s ≤ A
  obtain ⟨B,b0,hB⟩ := bnd (f:=fun s => (g1 s/s)^2*s^2) ha (fun s h => by unfold g1; fun_prop (disch:=positivity)) (fun s h => by simp [g1,G1,G0,h])
  --> B : ℝ;  b0 : B > 0;  hB : ∀ (s : ℝ), a ≤ s → (g1 s / s) ^ 2 * s ^ 2 ≤ B
  let G := fun x : Cf 3 => u*(g0 (ss a cA (x 0))+g0 (ss a cA (x 1)))+v*g0 (ss a cA (x 2))
  have s := pg.sm ha cA
  --> s : ∀ (i : Fin 3), Sm fun x => g0 (ss a cA (x i))
  have gs : Sm G := (contDiff_const.mul ((s 0).add (s 1))).add (contDiff_const.mul (s 2))
  have d (w x) := Deq gs ((((ld (s 0) w x).fun_add (ld (s 1) w x)).const_mul u).fun_add ((ld (s 2) w x).const_mul v))
  --> d : ∀ (w x : Cf 3), D G w x = u * (D (fun x => g0 (ss a cA (x 0))) w x + D (fun x => g0 (ss a cA (x 1))) w x) + v * D (fun x => g0 (ss a cA (x 2))) w x
  let M := (2*u+v)*A+25*(2*u^2+v^2)*B/2+1
  have m : 0<M := by positivity
  have gb (x) : G x ≤ (2*u+v)*A := by
    have t := fun i => hA _ (ssa a cA (x i))
    --> t : ∀ (i : Fin 3), g0 (ss a cA (x i)) ≤ A
    simp only [G]; /-> ⊢ u * (g0 (ss a cA (x 0)) + g0 (ss a cA (x 1))) + v * g0 (ss a cA (x 2)) ≤ (2 * u + v) * A -/ linear_combination u*(t 0+t 1)+v*t 2
  refine ⟨1/100/M,by positivity,fun f H E => ?_⟩
  --> f : (Fin 3 → Space) → ℝ;  H : S.IsState f;  E : S.energy f ≤ S.groundEnergy + 1 / 100 / M
  obtain ⟨F,L,P⟩ := ims H gs (fun x => by simp only [G,sw0,sw1,sw2]; ring) M (fun x => by
    --> x : Cf 3  ⊢ G x < M
    have : 0 ≤ 25*(2*u^2+v^2)*B := by positivity
    simp only [M]; linarith [gb x]) (fun x => by
    --> x : Cf 3  ⊢ ∑ i, K G i x ≤ (M - G x) / 25
    have t (i) : (g1 (ss a cA (x i))/ss a cA (x i))^2*‖x i-cA‖^2 ≤ B := le_trans (by gcongr; exact ssr _ _ _) (hB _ (ssa a cA (x i)))
    simp only [nsq,Fin.sum_univ_three] at t
    --> t : ∀ (i : Fin 3), … * (((x i).ofLp 0 - cA.ofLp 0) ^ 2 + ((x i).ofLp 1 - cA.ofLp 1) ^ 2 + ((x i).ofLp 2 - cA.ofLp 2) ^ 2) ≤ B
    simp only [K,d,pg.d ha,Fin.sum_univ_three,M,Fin.reduceEq,if_true,if_false]
    linear_combination u^2/2*(t 0+t 1)+v^2/2*t 2+gb x/25)
  --> F : Cf 3 → ℝ;  L : Le F (M * (S.energy f - S.groundEnergy) + 1 / 100)
  --> P : ∀ (x : Cf 3), G x * den e0 f x + f x / 2 * ∑ i, ∑ k, D G (ee i k) x * D f (ee i k) x ≤ F x
  choose Q l q using one g H
  --> Q : Fin 3 → Cf 3 → ℝ;  l : ∀ (i : Fin 3), Le (Q i) (lam + 1 / 100 - Real.pi * rho a f i)
  --> q : ∀ (i : Fin 3), ∀ᵐ (x : Cf 3), 0 ≤ Q i x + LL a f i x
  have T := (L.add (((l 0).add (l 1)).mul u hu)).add ((l 2).mul v hv)
  --> T : Le (fun x => F x + u * (Q 0 x + Q 1 x) + v * Q 2 x) (M * (S.energy f - S.groundEnergy) + 1 / 100 + u * (lam + 1 / 100 - Real.pi * rho a f 0 + (lam + 1 / 100 - Real.pi * rho a f 1)) + v * (lam + 1 / 100 - Real.pi * rho a f 2))
  have Z := (integral_nonneg_of_ae ?_).trans T.2
  --> Z : 0 ≤ M * (S.energy f - S.groundEnergy) + 1 / 100 + u * (lam + 1 / 100 - Real.pi * rho a f 0 + (lam + 1 / 100 - Real.pi * rho a f 1)) + v * (lam + 1 / 100 - Real.pi * rho a f 2)
  · have := (le_div_iff₀ m).1 (sub_le_iff_le_add'.2 E)
    --> this : (S.energy f - S.groundEnergy) * M ≤ 1 / 100
    linear_combination Z+this
  --> ⊢ 0 ≤ᵐ[volume] fun x => F x + u * (Q 0 x + Q 1 x) + v * Q 2 x
  filter_upwards [q 0,q 1,q 2] with x x0 x1 x2
  --> x : Cf 3;  x0 : 0 ≤ Q 0 x + LL a f 0 x;  x1 : 0 ≤ Q 1 x + LL a f 1 x;  x2 : 0 ≤ Q 2 x + LL a f 2 x
  --> ⊢ 0 x ≤ F x + u * (Q 0 x + Q 1 x) + v * Q 2 x
  have p := P x
  --> p : G x * den e0 f x + f x / 2 * ∑ i, ∑ k, D G (ee i k) x * D f (ee i k) x ≤ F x
  simp only [d,pg.d ha,Fin.sum_univ_three,Fin.reduceEq,if_true,if_false] at p
  simp only [G,LL,Rad,Fin.sum_univ_three,Pi.zero_apply] at p x0 x1 x2 ⊢
  --> x0 : 0 ≤ Q 0 x + (g0 (ss a cA (x 0)) * den e0 f x + f x / 2 * (g1 (ss a cA (x 0)) / ss a cA (x 0)) * (((x 0).ofLp 0 - cA.ofLp 0) * D f (ee 0 0) x + ((x 0).ofLp 1 - cA.ofLp 1) * D f (ee 0 1) x + ((x 0).ofLp 2 - cA.ofLp 2) * D f (ee 0 2) x))
  --> x1 : 0 ≤ Q 1 x + (g0 (ss a cA (x 1)) * den e0 f x + f x / 2 * (g1 (ss a cA (x 1)) / ss a cA (x 1)) * (((x 1).ofLp 0 - cA.ofLp 0) * D f (ee 1 0) x + ((x 1).ofLp 1 - cA.ofLp 1) * D f (ee 1 1) x + ((x 1).ofLp 2 - cA.ofLp 2) * D f (ee 1 2) x))
  --> x2 : 0 ≤ Q 2 x + (g0 (ss a cA (x 2)) * den e0 f x + f x / 2 * (g1 (ss a cA (x 2)) / ss a cA (x 2)) * (((x 2).ofLp 0 - cA.ofLp 0) * D f (ee 2 0) x + ((x 2).ofLp 1 - cA.ofLp 1) * D f (ee 2 1) x + ((x 2).ofLp 2 - cA.ofLp 2) * D f (ee 2 2) x))
  --> ⊢ 0 ≤ F x + u * (Q 0 x + Q 1 x) + v * Q 2 x
  linear_combination p+u*(x0+x1)+v*x2
lemma final (B : ℝ) (hB : lam+3/100 ≤ Real.pi*B) : -B ≤ quantity ∧ quantity ≤ 2*B := by
  let V := fun a => S.groundValue (mean (spinSum 2 fun y => spike a ‖y-cA‖))
  have H : ∀ᶠ a in 𝓝[>] (0:ℝ), -B ≤ V a ∧ V a ≤ 2*B := by
    filter_upwards [good] with a g
    --> a : ℝ;  g : Good a
    obtain ⟨e,he,U⟩ := wt g 1 0 (by simp) le_rfl
    --> e : ℝ;  he : e > 0
    --> U : ∀ (f : (Fin 3 → Space) → ℝ), S.IsState f → S.energy f ≤ S.groundEnergy + e → Real.pi * (1 * (rho a f 0 + rho a f 1) + 0 * rho a f 2) ≤ (2 * 1 + 0) * (lam + 1 / 100) + 1 / 50
    obtain ⟨d,hd,W⟩ := wt g 0 1 le_rfl (by simp)
    --> d : ℝ;  hd : d > 0
    --> W : ∀ (f : (Fin 3 → Space) → ℝ), S.IsState f → S.energy f ≤ S.groundEnergy + d → Real.pi * (0 * (rho a f 0 + rho a f 1) + 1 * rho a f 2) ≤ (2 * 0 + 1) * (lam + 1 / 100) + 1 / 50
    let A : (Cf 3 → ℝ) → ℝ := mean (spinSum 2 fun y => spike a ‖y-cA‖)
    have m {f} (H : S.IsState f) : A f=rho a f 0+rho a f 1-rho a f 2 := by
      have I := rhoI g.1 H
      --> I : ∀ (i : Fin 3), Integrable (fun x => spike a ‖x i - cA‖ * f x ^ 2) volume
      unfold rho; rw [← integral_add (I 0) (I 1),← integral_sub (by exact (I 0).add (I 1)) (I 2)]
      --> ⊢ A f = ∫ (a_1 : Cf 3), spike a ‖a_1 0 - cA‖ * f a_1 ^ 2 + spike a ‖a_1 1 - cA‖ * f a_1 ^ 2 - spike a ‖a_1 2 - cA‖ * f a_1 ^ 2
      refine integral_congr_ae (ae_of_all _ fun x => ?_)
      --> x : Fin 3 → Space
      --> ⊢ (fun x => spinSum 2 (fun y => spike a ‖y - cA‖) x * f x ^ 2) x = (fun a_1 => …) x
      simp [spinSum,Fin.sum_univ_three]; /-> ⊢ (spike a ‖x 0 - cA‖ + spike a ‖x 1 - cA‖ + -spike a ‖x 2 - cA‖) * f x ^ 2 = spike a ‖x 0 - cA‖ * f x ^ 2 + spike a ‖x 1 - cA‖ * f x ^ 2 - spike a ‖x 2 - cA‖ * f x ^ 2 -/ ring
    have p (f i) : 0 ≤ rho a f i := integral_nonneg fun x => by simp only [spike,Pi.zero_apply]; /-> f : Cf 3 → ℝ;  i : Fin 3;  x : Cf 3  ⊢ 0 ≤ 3 * a ^ 2 / (4 * Real.pi * √(‖x i - cA‖ ^ 2 + a ^ 2) ^ 5) * f x ^ 2 -/ positivity
    let T := {b | ∃ ε>0, ∀ f, S.IsState f → S.energy f ≤ S.groundEnergy+ε → b ≤ A f}
    have lo : -B ∈ T := ⟨d,hd,fun f H E => by
      --> f : (Fin 3 → Space) → ℝ;  H : S.IsState f;  E : S.energy f ≤ S.groundEnergy + d  ⊢ -B ≤ A f
      have : rho a f 2 ≤ B := le_of_mul_le_mul_left (by linarith [W f H E]) Real.pi_pos
      linarith [m H,p f 0,p f 1]⟩
    have hi : ∀ b ∈ T, b ≤ 2*B := by
      rintro b ⟨c,hc,h⟩
      --> b c : ℝ;  hc : c > 0
      --> h : ∀ (f : (Fin 3 → Space) → ℝ), S.IsState f → S.energy f ≤ S.groundEnergy + c → b ≤ A f
      obtain ⟨_,⟨f,H,rfl⟩,E⟩ := Real.lt_sInf_add_pos (Set.Nonempty.image S.energy (s:={f | S.IsState f}) exs) (lt_min hc he)
      --> f : (Fin 3 → Space) → ℝ;  H : f ∈ {f | S.IsState f}
      --> E : S.energy f < sInf (S.energy '' {f | S.IsState f}) + min c e
      change _<S.groundEnergy+_ at E
      --> E : S.energy f < S.groundEnergy + min c e
      have : rho a f 0+rho a f 1 ≤ 2*B := le_of_mul_le_mul_left (by linarith [U f H (by linarith [min_le_right c e])]) Real.pi_pos
      linarith [m H,p f 2,h f H (by linarith [min_le_left c e])]
    exact ⟨le_csSup ⟨_,hi⟩ lo,csSup_le ⟨_,lo⟩ hi⟩
  have lo := H.mono fun _ h => h.1
  --> lo : ∀ᶠ (x : ℝ) in 𝓝[>] 0, -B ≤ V x
  have hi := H.mono fun _ h => h.2
  --> hi : ∀ᶠ (x : ℝ) in 𝓝[>] 0, V x ≤ 2 * B
  show -B ≤ liminf V (𝓝[>] 0) ∧ liminf V (𝓝[>] 0) ≤ 2*B
  exact ⟨le_liminf_of_le (isCoboundedUnder_ge_of_eventually_le _ hi) lo,liminf_le_of_frequently_le hi.frequently ⟨_,lo⟩⟩
theorem main : Facts → Claim (-2446.96) ∧ ¬Claim (4893.921) := by
  intro _
  --> a✝ : Facts
  have := final 2446.96 (by unfold lam; /-> ⊢ 76873 / 10 + 3 / 100 ≤ Real.pi * 2446.96 -/ linarith [Real.pi_gt_d6])
  --> this : -2446.96 ≤ quantity ∧ quantity ≤ 2 * 2446.96
  unfold Claim
  --> ⊢ -2446.96 ≤ quantity ∧ ¬4893.921 ≤ quantity
  constructor <;> linarith [this.1,this.2]
```
